# The universal trimer of bosons in two dimensions: bounds proved in Lean

## Problem

I want a rigorous lower bound on the ground-state energy of three particles of unit mass in a plane, with an attractive force of zero range between each pair. Each pair alone has one bound state, of energy −1, and ħ = 1. The result is the universal ratio of the trimer's energy to the dimer's for weakly attracting bosons in two dimensions. A force of zero range is defined through the equation of Skorniakov and Ter-Martirosian: an energy is a lower bound on the three-body spectrum exactly when that equation's quadratic form, which is written out below, is nonnegative at that energy. The known value, from my own numerical solution of the equation, is -16.522687658.

## Result

The exact value is -16.5226876577718907540660572827863157243898774159690240311709983234318871228321… The proved lower and upper bounds agree to 4890 decimal places. The bounds differ by 2.3e-4894 of the size of the lower one. The known value quoted above is only approximate.

## The claim in Lean 4

```lean
import Mathlib

open MeasureTheory

abbrev Plane := EuclideanSpace ℝ (Fin 2)

/-- The mass of particle 2. Particles 0 and 1 have mass 1. -/
noncomputable def thirdMass : ℝ := 1

/-- The binding energy of particles 1 and 2 alone. That of the other two pairs is 1. -/
noncomputable def pairBinding : ℝ := 1

noncomputable def mass : Fin 3 → ℝ := ![1, 1, thirdMass]

/-- The inverse T-matrix of the two particles other than `i`, up to its sign, when particle `i` has
momentum `p`, the total momentum is 0 and the total energy is `E`. Indices are added modulo 3. -/
noncomputable def pairTerm (E : ℝ) (i : Fin 3) (p : Plane) : ℝ :=
  let pairMass := mass (i + 1) + mass (i + 2)
  mass (i + 1) * mass (i + 2) / pairMass / (2 * Real.pi) *
    Real.log ((‖p‖ ^ 2 / (2 * mass i) + ‖p‖ ^ 2 / (2 * pairMass) - E) / ![pairBinding, 1, 1] i)

/-- The free resolvent when particle `i` has momentum `p` and particle `i + 1` has momentum `q`. -/
noncomputable def freeResolvent (E : ℝ) (i : Fin 3) (p q : Plane) : ℝ :=
  1 / (‖p‖ ^ 2 / (2 * mass i) + ‖q‖ ^ 2 / (2 * mass (i + 1)) + ‖p + q‖ ^ 2 / (2 * mass (i + 2)) - E)

/-- The Skorniakov–Ter-Martirosian form. Here `ξ i p` is the amplitude for particle `i` to have
momentum `p` while the other two are in contact. -/
noncomputable def contactForm (E : ℝ) (ξ : Fin 3 → Plane → ℝ) : ℝ :=
  ∑ i, ((∫ p, pairTerm E i p * ξ i p ^ 2) -
    2 / (2 * Real.pi) ^ 2 * ∫ p, ∫ q, ξ i p * freeResolvent E i p q * ξ (i + 1) q)

def Claim (bound : ℝ) : Prop :=
  bound < 0 ∧ ∀ ξ : Fin 3 → Plane → ℝ, (∀ i, Continuous (ξ i) ∧ HasCompactSupport (ξ i)) →
    0 ≤ contactForm bound ξ
```

## Numerical facts

These assertions were checked in ball arithmetic. The proof assumes them, as the proposition `Facts` about exact real numbers, with their definitions in the namespace `Numerics`. A body of `...` stands for an array in the certificate.

```python
# Finite facts for the bound on three particles in a plane. solver/README.md gives the argument.
bits = 16384
m3 = 1 / 1
binding = 1 / 1
Blo = 16.522687657771890754066057…(4898 characters)
Bhi = 16.522687657771890754066057…(4898 characters)

# Channel i is the one in which particle i is the spectator. Either all three are alike (nc = 1) or nc = 3.
def nc() -> Nat: ...
def cos2(i: Nat) -> Real:
    return 1 / (1 + m3) ** 2 if i == 0 else m3 / (2 * (1 + m3))
def bnd(i: Nat) -> Real:
    return binding if i == 0 else 1
assert nc() == 1
@table(nc())
def C(i: Nat) -> Real:
    return cos2(i)
@table(nc())
def lam(i: Nat) -> Real:
    return log(Blo / bnd(i))
def nx(i: Nat) -> Nat:
    return (i + 1) % nc()
def pv(i: Nat) -> Nat:
    return (i + 2) % nc()

# 1. The spectral gap: a Schur test, with step functions, for the kernel less a term of rank one.
def cells() -> Nat: ...
def edge(k: Nat) -> Real: ...
def hs(i: Nat, k: Nat) -> Real: ...
def vs(i: Nat, k: Nat) -> Real: ...
def gap() -> Real: ...
def kmax(cc: Real, k: Nat, l: Nat) -> Real:
    d = max(0, max(edge(k) - edge(l + 1), edge(l) - edge(k + 1)))
    s = edge(k) + edge(l)
    return 1 / sqrt(cc * d ** 2 + (1 - cc) * (s ** 2 + 2 * s + (1 - cc)))
def flow(cc: Real, i: Nat, j: Nat, k: Nat) -> Real:
    return sum((kmax(cc, k, l) - vs(i, k) * vs(j, l)) * hs(j, l) * (edge(l + 1) - edge(l)) for l in range(cells())) + pi / (1 - cc) / sqrt(1 + edge(k))
def far(cc: Real, j: Nat) -> Real:
    return (sum(hs(j, l) * (edge(l + 1) - edge(l)) for l in range(cells())) / sqrt(1 + edge(cells())) + pi) / (1 - cc)
assert edge(0) == 0 and all(edge(k) < edge(k + 1) for k in range(cells()))
assert all(0 <= hs(i, k) and 0 <= vs(i, k) for i in range(nc()) for k in range(cells()))
assert all(vs(i, k) * vs(nx(i), l) * (edge(k + 1) + edge(l + 1) + (1 - C(i))) <= 1 for i in range(nc()) for k in range(cells()) for l in range(cells()))
assert all(flow(C(i), i, nx(i), k) + flow(C(pv(i)), i, pv(i), k) <= (lam(i) - gap() + log(1 + edge(k))) * hs(i, k) for i in range(nc()) for k in range(cells()))
assert all(gap() <= lam(i) and far(C(i), nx(i)) + far(C(pv(i)), pv(i)) <= log(1 + edge(cells())) for i in range(nc()))

# 2. Polynomials on [0, 1]: p(i, .) is close to 1/sqrt(1 + (2 - 4 C(i)) y + y^2), and h to 1/(1 + y).
# Their defects are multiples of w^b (1 - w)^b (1 + w)^c with w = y^r, whose coefficients are small(j, .).
def J() -> Nat: ...
def sr(j: Nat) -> Nat: ...
def sa(j: Nat) -> Nat: ...
def sc(j: Nat) -> Nat: ...
def epsBits(j: Nat) -> Nat: ...
epsK = (1 / 2) ** epsBits(0)
epsH = (1 / 2) ** epsBits(1)
epsB = (1 / 2) ** epsBits(2)
def sb(j: Nat) -> Nat:
    return sa(j) + sc(j)
def deg(j: Nat) -> Nat:
    return sr(j) * (2 * sb(j) + sc(j)) + 1
@table(nc() + 1, J() + 2)
def binB(j: Nat, n: Nat) -> Real:
    return 1 if n == 0 else -binB(j, n - 1) * (sb(j) - (n - 1)) / n
@table(nc() + 1, J() + 2)
def binC(j: Nat, n: Nat) -> Real:
    return 1 if n == 0 else binC(j, n - 1) * (sc(j) - (n - 1)) / n
@table(nc() + 1, J() + 2)
def small(j: Nat, n: Nat) -> Real:
    return sum(binC(j, i) * binB(j, n // sr(j) - sb(j) - i) for i in range(n // sr(j) - sb(j) + 1)) if n < deg(j) and n % sr(j) == 0 and sb(j) <= n // sr(j) else 0
def smallMax(j: Nat) -> Real:
    return (1 / 4) ** sa(j) * (77 / 200) ** sc(j)
def mix(j: Nat, n: Nat, x: Real, y: Real) -> Real:
    return x * small(j, n) + y * (0 if n == 0 else small(j, n - 1))
# The proof doesn't use how p is found. It solves a three-term recurrence in a rotating frame, where balls stay small.
@table(nc(), J() + 2, 2)
def turn(i: Nat, n: Nat, s: Nat) -> Real:
    angle = 2 * n * arcsin(sqrt(1 - C(i))) if n <= deg(i) + 1 else 0
    return cos(angle) if s == 0 else sin(angle)
@table(nc(), 3, J() + 2, 2)
def frame(i: Nat, k: Nat, n: Nat, s: Nat) -> Real:
    return ((turn(i, 1, 0) if s == 0 else -turn(i, 1, 1)) if k == 0 else 0) if n == 0 else frame(i, k, n - 1, s) + turn(i, n - 1, s) * (mix(i, n - 1, k % 2, k // 2) - turn(i, n - 1, 0) * frame(i, k, n - 1, 0) - turn(i, n - 1, 1) * frame(i, k, n - 1, 1)) / n
def cross(i: Nat, k: Nat, l: Nat) -> Real:
    return frame(i, k, deg(i) + 1, 0) * frame(i, l, deg(i) + 1, 1) - frame(i, k, deg(i) + 1, 1) * frame(i, l, deg(i) + 1, 0)
@table(nc(), 3)
def amp(i: Nat, k: Nat) -> Real:
    return cross(i, (k + 1) % 3, (k + 2) % 3) / cross(i, 1, 2)
def rawP(i: Nat, n: Nat) -> Real:
    return sum(amp(i, k) * (turn(i, n, 1) * frame(i, k, n, 0) - turn(i, n, 0) * frame(i, k, n, 1)) for k in range(3)) / turn(i, 1, 1)
@table(nc(), J() + 2)
def p(i: Nat, n: Nat) -> Real:
    return (1 if n == 0 else rawP(i, n)) if n < deg(i) else 0
ampH = -(-(1 / 2)) ** sb(nc())
Jh = deg(nc())
@table(J() + 2)
def rawH(n: Nat) -> Real:
    return 1 if n == 0 else -rawH(n - 1) + ampH * small(nc(), n)
@table(J() + 2)
def h(n: Nat) -> Real:
    return rawH(n) if n < Jh else 0
assert all(0 < sr(j) and deg(j) <= J() for j in range(nc() + 1))
def defectK(i: Nat) -> Real:
    return sum(abs((real(n) + 1) * p(i, n + 1) - (2 * real(n) + 1) * (2 * C(i) - 1) * p(i, n) + n * p(i, n - 1) - mix(i, n, amp(i, 1), amp(i, 2))) for n in range(J() + 1)) + (abs(amp(i, 1)) + abs(amp(i, 2))) * smallMax(i)
assert all(defectK(i) <= (1 - C(i)) * epsK for i in range(nc()))
assert sum(abs(h(n) + (-1 if n == 0 else h(n - 1)) - mix(nc(), n, ampH, 0)) for n in range(J() + 1)) + abs(ampH) * smallMax(nc()) <= epsH

# 3. Exponents, in units of 1/U: bt(k) for the trial function, al(l) for the test functions, and the odd integers Z(n).
# The bt(k) come in chains of step 2.
def N() -> Nat: ...
def M8() -> Nat: ...
def rho() -> Nat: ...
def bt(k: Nat) -> Nat: ...
def al(l: Nat) -> Nat: ...
def first() -> Nat: ...
def chains() -> Nat: ...
def off(s: Nat) -> Nat: ...
M = 8 * M8()
U = 3 * rho()
V = 2 * U
def Z(n: Nat) -> Nat:
    return (2 * n + 1) * U
assert 0 < rho() and first() < M - 1 and U <= 2 * al(0) and al(first()) <= U and Z(J()) <= al(M - 1)
assert N() % 2 == 0 and J() % 2 == 0
assert all(al(l) % 3 == 2 for l in range(M)) and all(al(l) < al(l + 1) for l in range(M - 1))
assert all(bt(k) % 3 == 1 and al(first()) <= bt(k) and bt(k) + V * Jh <= al(M - 1) and 2 * bt(k) <= Z(J()) for k in range(N()))
assert off(0) == 0 and off(chains()) == N() and all(off(s) < off(s + 1) and all(bt(off(s) + j + 1) == bt(off(s) + j) + V for j in range(off(s + 1) - off(s) - 1)) for s in range(chains()))

# The Blaschke product of the test exponents is minus / plus. It is at most epsB from al(first()) to the last.
def plus(x: Nat) -> Real:
    return prod(prod(real(x + al(8 * q + j)) for j in range(8)) for q in range(M8()))
def minus(x: Nat) -> Real:
    return prod(prod((1 if x == al(8 * q + j) else real(x) - al(8 * q + j)) for j in range(8)) for q in range(M8()))
@table(M)
def plusAt(l: Nat) -> Real:
    return plus(al(l))
def widest(l: Nat) -> Real:
    return prod(prod(real(max(al(l + 1) - al(8 * q + j), al(8 * q + j) - al(l))) for j in range(8)) for q in range(M8()))
assert all(l < first() or widest(l) <= epsB * plusAt(l) for l in range(M - 1))
@table(M)
def W(l: Nat) -> Real:
    return plusAt(l) / minus(al(l)) / U

# 4. The trial function of channel i is the sum of c(i, k) exp(-bt(k) a / U).
def limbs() -> Nat: ...
def limb(i: Nat, k: Nat, j: Nat) -> Nat: ...
def cBits() -> Nat: ...
def horner(i: Nat, k: Nat, j: Nat) -> Real:
    return 0 if j == 0 else (horner(i, k, j - 1) + limb(i, k, j - 1)) * (1 / 2) ** 64
@table(nc(), N())
def c(i: Nat, k: Nat) -> Real:
    return (horner(i, k, limbs()) - 1 / 2) * real(2) ** cBits()
c1 = sum(abs(c(i, k)) for i in range(nc()) for k in range(N()))

# The exchange terms.
@table(nc(), J())
def Y(i: Nat, n: Nat) -> Real:
    return real(U) ** 2 * sum(c(i, k) / ((real(Z(n)) - bt(k)) * (Z(n) + bt(k))) for k in range(N()))
@table(nc(), J())
def pz(i: Nat, n: Nat) -> Real:
    return 4 * (2 * real(n) + 1) * p(i, n)
@table(nc(), N())
def kk(i: Nat, k: Nat) -> Real:
    return real(U) ** 2 * sum(pz(i, n) / ((real(Z(n)) - bt(k)) * (Z(n) + bt(k))) for n in range(deg(i)))
@table(nc(), N())
def uu(i: Nat, k: Nat) -> Real:
    return lam(i) * c(i, k) - kk(i, k) * c(nx(i), k) - kk(pv(i), k) * c(pv(i), k)
@table(nc(), J())
def ss(i: Nat, n: Nat) -> Real:
    return pz(i, n) * Y(nx(i), n) + pz(pv(i), n) * Y(pv(i), n)

# tau(t) is the sum of (-1)^n / (t + (n + 1) V), from a table and from tau(t) + tau(t + V) = 1 / (t + V).
def stride() -> Nat: ...
def posts() -> Nat: ...
@table(V)
def tau0(t: Nat) -> Real:
    return sum(h(n) / (t + (n + 1) * V) for n in range(Jh)) if t % 3 == 0 or t % 6 == 2 else 0
def walk(i: Nat, t: Nat, nu: Real, de: Real) -> Real:
    g = real((t + V) * (t + 2 * V))
    return nu / de if i == 0 else walk(i - 1, t + 2 * V, nu * g + de * V, de * g)
def move(x: Real, t: Nat, j: Nat) -> Real:
    return x - walk(j // 2, t, 0, 1) if j % 2 == 0 else walk(j // 2, t, 1, t + V * j) - x
@table(posts(), 2 * rho())
def post(q: Nat, s: Nat) -> Real:
    return tau0(3 * s) if q == 0 else move(post(q - 1, s), 3 * s + V * (stride() * (q - 1)), stride())
def tau(t: Nat) -> Real:
    return move(post(t // V // stride(), t % V // 3), t % V + V * (stride() * (t // V // stride())), t // V % stride())
@table(nc(), N())
def cv(i: Nat, k: Nat) -> Real:
    return c(i, k) * V
@table(nc(), N())
def pb(i: Nat, k: Nat) -> Real:
    return 4 * cv(i, k) * bt(k) * move(tau0(2 * bt(k) % V), 2 * bt(k) % V, 2 * bt(k) // V)

# This has no role in the proof. Once a large table has been freed, malloc keeps the memory that `run` reuses.
def scratch() -> Real:
    @table(650000)
    def empty(k: Nat) -> Real:
        return 0
    return empty(0)
unused = scratch()

# 5. R(i, l) is the overlap of the residual with test function l. `run` goes down one chain.
def run(i: Nat, a: Nat, k: Nat, j: Nat, carry: Real) -> Real:
    d = real(a) - bt(k + j)
    den = d * (a + bt(k + j))
    t = cv(i, k + j) / den
    s = t - carry
    u = uu(i, k + j) + d * t
    return (pb(i, k + j) + d * u) / den - 4 * a * s * tau(a + bt(k + j)) if j == 0 else (pb(i, k + j) + d * (u - 4 * a * s)) / den + run(i, a, k, j - 1, s)
# Sums of simple fractions are taken two at a time, which saves divisions.
@table(nc(), J() // 2, 2)
def ss2(i: Nat, q: Nat, e: Nat) -> Real:
    return ss(i, 2 * q) * real(Z(2 * q + 1)) ** e + ss(i, 2 * q + 1) * real(Z(2 * q)) ** e
@table(nc(), M)
def R(i: Nat, l: Nat) -> Real:
    return U * (sum(run(i, al(l), off(s), off(s + 1) - off(s) - 1, 0) for s in range(chains())) + sum((ss2(i, q, 1) + ss2(i, q, 0) * al(l)) / (real(al(l) + Z(2 * q)) * (al(l) + Z(2 * q + 1))) for q in range(J() // 2)))

# The projected residual has the norm of the sum of W(l) R(i, l) exp(-al(l) a / U). That cancels to half of the
# precision, so it is computed for nearby exact numbers ee(i, l). The proof doesn't use how those are found.
def roundWords() -> Nat: ...
def roundBits(i: Nat, l: Nat) -> Nat: ...
def whole(x: Real, n: Nat, b: Nat, k: Nat) -> Nat:
    return n if k == 0 else whole(x, n if x < n + b else n + b, b // 2, k - 1)
def digits(x: Real, k: Nat) -> Real:
    y = x * 2 ** 60
    n = 0 if k == 0 else whole(y, 0, 2 ** 59, 60)
    return 0 if k == 0 else (n + digits(y - n, k - 1)) * (1 / 2) ** 60
third = digits(1 / 3, roundWords())
@table(nc(), M)
def ee(i: Nat, l: Nat) -> Real:
    return (digits(W(l) * R(i, l) * (1 / 2) ** roundBits(i, l) + 1 / 3, roundWords()) - third) * real(2) ** roundBits(i, l)
def gram(i: Nat) -> Real:
    return U * sum(ee(i, l) * (ee(i, l) / (al(l) + al(l)) + 2 * sum(ee(i, j) / (al(l) + al(j)) for j in range(l))) for l in range(M))

# 6. The dual of the trial function is close to the sum of dd(i, l) exp(-al(l) a / U).
def oddSum(x: Real) -> Real:
    return pi * (cos(pi * (x / 2)) / sin(pi * (x / 2)) / 2 - cos(pi * x) / sin(pi * x)) / (2 * x)
@table(N())
def gg(k: Nat) -> Real:
    return oddSum(bt(k) / U)
@table(N())
def blB(k: Nat) -> Real:
    return minus(bt(k)) / plus(bt(k))
@table(J())
def blZ(n: Nat) -> Real:
    return minus(Z(n)) / plus(Z(n))
@table(nc(), N())
def oB(i: Nat, k: Nat) -> Real:
    return 4 * gg(k) * c(i, k) * blB(k)
@table(nc(), J())
def oZ(i: Nat, n: Nat) -> Real:
    return 4 * Y(i, n) * blZ(n)
@table(nc(), N() // 2, 2)
def oB2(i: Nat, q: Nat, e: Nat) -> Real:
    return oB(i, 2 * q) * real(bt(2 * q + 1)) ** e + oB(i, 2 * q + 1) * real(bt(2 * q)) ** e
@table(nc(), J() // 2, 2)
def oZ2(i: Nat, q: Nat, e: Nat) -> Real:
    return oZ(i, 2 * q) * real(Z(2 * q + 1)) ** e + oZ(i, 2 * q + 1) * real(Z(2 * q)) ** e
@table(nc(), M)
def dd(i: Nat, l: Nat) -> Real:
    return W(l) * U * (sum((oB2(i, q, 1) - oB2(i, q, 0) * al(l)) / ((real(bt(2 * q)) - al(l)) * (real(bt(2 * q + 1)) - al(l))) for q in range(N() // 2)) - sum((oZ2(i, q, 1) - oZ2(i, q, 0) * al(l)) / ((real(Z(2 * q)) - al(l)) * (real(Z(2 * q + 1)) - al(l))) for q in range(J() // 2)))
def blocks() -> Nat: ...
def block(i: Nat, q: Nat) -> Real:
    @table(N())
    def scaled(k: Nat) -> Real:
        return c(i, k) * real(bt(k)) ** (64 * q)
    return sum(abs(sum(scaled(k) * real(bt(k)) ** (2 * j) for k in range(N()))) / real(Z(J())) ** (2 * (32 * q + j)) for j in range(32))
@table(nc())
def tailY(i: Nat) -> Real:
    return sum(block(i, q) for q in range(blocks())) + 2 * sum(abs(c(i, k)) * (bt(k) / Z(J())) ** (2 * (32 * blocks())) for k in range(N()))

# 7. The errors, and the inequalities of Temple and of Rayleigh and Ritz.
errOp = 100 * (epsK + epsH) * c1
errMom = 8 * epsH * U * c1
h1 = sum(abs(h(n)) / (real(n) + 1) for n in range(Jh))
@table(nc())
def seen(i: Nat) -> Real:
    return sqrt(gram(i)) + sum(abs(W(l) * R(i, l) - ee(i, l)) + abs(W(l)) * errMom for l in range(M))
@table(nc())
def unseen(i: Nat) -> Real:
    return epsB * (sum(abs(uu(i, k)) for k in range(N())) + sum(abs(ss(i, n)) for n in range(J()))) + sum(abs(c(i, k)) * (2 * (abs(blB(k)) * (2 + 2 * real(M) * U)) + 8 * h1 * epsB) for k in range(N()))
def resid(i: Nat) -> Real:
    return seen(i) + unseen(i) + errOp
@table(nc())
def errDual(i: Nat) -> Real:
    return 8 * tailY(i) + epsB * (sum(abs(4 * gg(k) * c(i, k)) for k in range(N())) + sum(abs(4 * Y(i, n)) for n in range(J())))
@table(nc())
def form(i: Nat) -> Real:
    return sum(dd(i, l) * R(i, l) for l in range(M))
@table(nc())
def errForm(i: Nat) -> Real:
    return errDual(i) * resid(i) + sum(abs(dd(i, l)) for l in range(M)) * (errMom + errOp)
def size(i: Nat) -> Real:
    return max(0, (sum(dd(i, l) / (al(l) / U + 1) for l in range(M)) - errDual(i)) / 3)
assert 0 < log(Blo / Bhi) and log(Blo / Bhi) <= gap()
assert 0 <= sum(form(i % nc()) - errForm(i % nc()) - (3 * resid(i % nc())) ** 2 / gap() for i in range(3))
assert sum(form(i % nc()) + errForm(i % nc()) - log(Blo / Bhi) * size(i % nc()) ** 2 for i in range(3)) < 0
```

The certificate's arrays, by value or by size: nc = 1; J = 15474; sr = [1, 1]; sa = [4222, 5466]; sc = [2110, 0]; epsBits = [16336, 16394, 8165]; N = 12232; M8 = 1750; rho = 3072; bt: 12232; al: 14000; first = 776; chains = 2612; off: 2613; limbs = 129; limb: 1 × 12232 × 129; cBits = 13; stride = 50; posts = 373; roundWords = 137; roundBits: 1 × 14000; blocks = 56; cells = 136; edge: 137; hs: 1 × 136; vs: 1 × 136; gap = 0.001953125.

## Proof

Comments that start with `-->` or `/->` are Lean's own output: what is new in the first goal and its hypotheses before the next tactic, apart from very long entries. In them, … is a subterm that hasn't changed since that goal or hypothesis was last shown.

```lean
noncomputable section
namespace STM
open MeasureTheory Set Real Filter Topology
open scoped RealInnerProductSpace

/-! ## Integral operators on L²(0, ∞), and Schur's test -/

abbrev μ : Measure ℝ := volume.restrict (Ioi 0)
abbrev H := Lp ℝ 2 μ

lemma ae_pos : ∀ᵐ x ∂μ, 0 < x := ae_restrict_mem measurableSet_Ioi

lemma ae_pos2 : ∀ᵐ z ∂μ.prod μ, 0 < z.1 ∧ 0 < z.2 :=
  (Measure.quasiMeasurePreserving_fst.ae ae_pos).and (Measure.quasiMeasurePreserving_snd.ae ae_pos)

open Classical in
def toL (f : ℝ → ℝ) : H := if h : MemLp f 2 μ then h.toLp f else 0

lemma toL_ae {f : ℝ → ℝ} (h : MemLp f 2 μ) : ∀ᵐ x ∂μ, toL f x = f x := by
  rw [toL, dif_pos h]; /-> ⊢ ∀ᵐ (x : ℝ) ∂μ, ↑↑(MemLp.toLp f h) x = f x -/ exact h.coeFn_toLp

@[fun_prop] lemma measH (F : H) : Measurable F := (Lp.stronglyMeasurable F).measurable

def HasI (f : ℝ → ℝ) (c : ℝ) : Prop := Integrable f μ ∧ ∫ x, f x ∂μ = c
def IntLe (f : ℝ → ℝ) (c : ℝ) : Prop := Integrable f μ ∧ ∫ x, f x ∂μ ≤ c

section
variable {f g : ℝ → ℝ} {c d : ℝ}
lemma HasI.ae (h : HasI f c) (e : ∀ᵐ x ∂μ, f x = g x) : HasI g c :=
  ⟨h.1.congr e, (integral_congr_ae e).symm.trans h.2⟩
lemma HasI.congr (h : HasI f c) (e : ∀ x, 0 < x → f x = g x) (e' : c = d) : HasI g d :=
  e' ▸ h.ae (ae_pos.mono e)
lemma HasI.add (h : HasI f c) (k : HasI g d) : HasI (fun x => f x + g x) (c + d) :=
  ⟨h.1.add k.1, by rw [integral_add h.1 k.1, h.2, k.2]⟩
lemma HasI.sub (h : HasI f c) (k : HasI g d) : HasI (fun x => f x - g x) (c - d) :=
  ⟨h.1.sub k.1, by rw [integral_sub h.1 k.1, h.2, k.2]⟩
lemma HasI.mul (h : HasI f c) (a : ℝ) : HasI (fun x => a * f x) (a * c) :=
  ⟨h.1.const_mul a, by rw [integral_const_mul, h.2]⟩
lemma HasI.sum {s : Finset ℕ} {f : ℕ → ℝ → ℝ} {c : ℕ → ℝ} (h : ∀ i ∈ s, HasI (f i) (c i)) :
    HasI (fun x => ∑ i ∈ s, f i x) (∑ i ∈ s, c i) :=
  ⟨integrable_finsetSum _ fun i hi => (h i hi).1, by
    --> ⊢ ∫ (x : ℝ), (fun x => ∑ i ∈ s, f i x) x ∂μ = ∑ i ∈ s, c i
    rw [integral_finsetSum _ fun i hi => (h i hi).1]; /-> ⊢ ∑ i ∈ s, ∫ (a : ℝ), f i a ∂μ = ∑ i ∈ s, c i -/ exact Finset.sum_congr rfl fun i hi => (h i hi).2⟩
lemma HasI.le (h : HasI f c) : IntLe f c := ⟨h.1, h.2.le⟩
lemma HasI.dom (h : HasI g c) (m : Measurable f) (e : ∀ x, 0 < x → 0 ≤ f x ∧ f x ≤ g x) (e' : c ≤ d) :
    IntLe f d := by
  have : Integrable f μ := h.1.mono' m.aestronglyMeasurable (ae_pos.mono fun x hx => by
    --> x : ℝ;  hx : 0 < x  ⊢ ‖f x‖ ≤ g x
    rw [Real.norm_of_nonneg (e x hx).1]; /-> ⊢ f x ≤ g x -/ exact (e x hx).2)
  exact ⟨this, (integral_mono_ae this h.1 (ae_pos.mono fun x hx => (e x hx).2)).trans (h.2.le.trans e')⟩

lemma hasI_inner {F G : H} (hF : ∀ᵐ x ∂μ, F x = f x) (hG : ∀ᵐ x ∂μ, G x = g x) :
    HasI (fun x => f x * g x) ⟪F, G⟫ := by
  refine HasI.ae ⟨L2.integrable_inner (𝕜 := ℝ) F G, rfl⟩ ?_
  --> ⊢ ∀ᵐ (x : ℝ) ∂μ, ⟪↑↑F x, ↑↑G x⟫ = f x * g x
  filter_upwards [hF, hG] with x a b
  --> x : ℝ;  a : ↑↑F x = f x;  b : ↑↑G x = g x
  simp [a, b, mul_comm]

lemma hasI_inner' (F G : H) : HasI (fun x => F x * G x) ⟪F, G⟫ :=
  hasI_inner (ae_of_all _ fun _ => rfl) (ae_of_all _ fun _ => rfl)

lemma hasI_sq (F : H) : HasI (fun x => F x ^ 2) (‖F‖ ^ 2) :=
  (hasI_inner' F F).congr (fun _ _ => by ring) (real_inner_self_eq_norm_sq F)

lemma hasI_of_subset {s : Set ℝ} (hs : s ⊆ Ioi 0) (i : IntegrableOn f s) (e : ∫ x in s, f x = c)
    (z : ∀ x, 0 < x → x ∉ s → f x = 0) : HasI f c :=
  ⟨i.of_forall_sdiff_eq_zero measurableSet_Ioi fun x hx => z x hx.1 hx.2,
    (setIntegral_eq_of_subset_of_forall_sdiff_eq_zero measurableSet_Ioi hs fun x hx => z x hx.1 hx.2).trans e⟩

lemma hasI_Ioo (F : ℝ → ℝ) {a b : ℝ} (ha : 0 ≤ a) (hab : a ≤ b) (hc : ContinuousOn F (Icc a b))
    (hd : ∀ x ∈ Ioo a b, HasDerivAt F (f x) x) (hp : ∀ x ∈ Ioo a b, 0 ≤ f x)
    (z : ∀ x, 0 < x → x ∉ Ioo a b → f x = 0) (e : F b - F a = c) : HasI f c := by
  have i := intervalIntegral.integrableOn_deriv_of_nonneg hc hd hp
  --> i : IntegrableOn f (Ioc a b) volume
  refine hasI_of_subset (fun x hx => ha.trans_lt hx.1) (i.mono_set Ioo_subset_Ioc_self) ?_ z
  --> ⊢ ∫ (x : ℝ) in Ioo a b, f x = c
  rw [← integral_Ioc_eq_integral_Ioo, ← intervalIntegral.integral_of_le hab, ← e]
  --> ⊢ ∫ (x : ℝ) in a..b, f x = F b - F a
  exact intervalIntegral.integral_eq_sub_of_hasDerivAt_of_le hab hc hd
    ((intervalIntegrable_iff_integrableOn_Ioc_of_le hab).2 i)

lemma hasI_Ioi (F : ℝ → ℝ) {a l : ℝ} (ha : 0 ≤ a) (hc : ContinuousAt F a)
    (hd : ∀ x ∈ Ioi a, HasDerivAt F (f x) x) (hp : ∀ x ∈ Ioi a, 0 ≤ f x) (hl : Tendsto F atTop (𝓝 l))
    (z : ∀ x, 0 < x → x ≤ a → f x = 0) (e : l - F a = c) : HasI f c :=
  hasI_of_subset (Ioi_subset_Ioi ha) (integrableOn_Ioi_deriv_of_nonneg hc.continuousWithinAt hd hp hl)
    ((integral_Ioi_of_hasDerivAt_of_nonneg hc.continuousWithinAt hd hp hl).trans e)
    fun x h h' => z x h (not_lt.1 h')
end

structure Pos (k : ℝ → ℝ → ℝ) : Prop where
  meas : Measurable fun z : ℝ × ℝ => k z.1 z.2
  nn : ∀ x, 0 < x → ∀ y, 0 < y → 0 ≤ k x y

structure Wt (p : ℝ → ℝ) : Prop where
  meas : Measurable p
  pos : ∀ x, 0 < x → 0 < p x

lemma Pos.flip {k} (h : Pos k) : Pos fun x y => k y x :=
  ⟨h.meas.comp measurable_swap, fun x a y b => h.nn y b x a⟩

lemma integrable_prod_nn {f : ℝ × ℝ → ℝ} {g : ℝ → ℝ} (m : Measurable f)
    (n : ∀ x, 0 < x → ∀ y, 0 < y → 0 ≤ f (x, y)) (h : ∀ᵐ x ∂μ, IntLe (fun y => f (x, y)) (g x))
    (hg : Integrable g μ) : Integrable f (μ.prod μ) ∧ ∫ z, f z ∂μ.prod μ ≤ ∫ x, g x ∂μ := by
  have i : Integrable f (μ.prod μ) := by
    refine (integrable_prod_iff m.aestronglyMeasurable).2 ⟨h.mono fun x hx => hx.1, ?_⟩
    --> ⊢ Integrable (fun x => ∫ (y : ℝ), ‖f (x, y)‖ ∂μ) μ
    refine hg.mono' m.aestronglyMeasurable.norm.integral_prod_right' ?_
    --> ⊢ ∀ᵐ (a : ℝ) ∂μ, ‖∫ (y : ℝ), ‖f (a, y)‖ ∂μ‖ ≤ g a
    filter_upwards [h, ae_pos] with x hx x0
    --> x : ℝ;  hx : IntLe (fun y => f (x, y)) (g x);  x0 : 0 < x  ⊢ ‖∫ (y : ℝ), ‖f (x, y)‖ ∂μ‖ ≤ g x
    rw [Real.norm_of_nonneg (integral_nonneg fun _ => norm_nonneg _)]
    --> ⊢ ∫ (x_1 : ℝ), ‖f (x, x_1)‖ ∂μ ≤ g x
    exact (integral_congr_ae (ae_pos.mono fun y y0 => Real.norm_of_nonneg (n x x0 y y0))).trans_le hx.2
  refine ⟨i, ?_⟩
  --> ⊢ ∫ (z : ℝ × ℝ), f z ∂μ.prod μ ≤ ∫ (x : ℝ), g x ∂μ
  rw [integral_prod _ i]
  --> ⊢ ∫ (x : ℝ), ∫ (y : ℝ), f (x, y) ∂μ ∂μ ≤ ∫ (x : ℝ), g x ∂μ
  exact integral_mono_ae i.integral_prod_left hg (h.mono fun x hx => hx.2)

lemma schur_half {k p q} {A : ℝ → ℝ} {c : ℝ} (F : H) (hk : Pos k) (hp : Wt p) (hq : Wt q)
    (h : ∀ x, 0 < x → IntLe (fun y => k x y * q y) (A x * p x)) (hA : HasI (fun x => A x * F x ^ 2) c) :
    Integrable (fun z : ℝ × ℝ => k z.1 z.2 * q z.2 * (F z.1 ^ 2 / p z.1)) (μ.prod μ) ∧
      ∫ z, k z.1 z.2 * q z.2 * (F z.1 ^ 2 / p z.1) ∂μ.prod μ ≤ c := by
  have := hk.meas; have := hp.meas; have := hq.meas
  --> this✝¹ : Measurable fun z => k z.1 z.2;  this✝ : Measurable p;  this : Measurable q
  rw [← hA.2]
  --> ⊢ … ∧ … ≤ ∫ (x : ℝ), (fun x => A x * ↑↑F x ^ 2) x ∂μ
  refine integrable_prod_nn (by fun_prop) (fun x a y b => ?_) (ae_pos.mono fun x a => ?_) hA.1
  --> x : ℝ;  a : 0 < x;  y : ℝ;  b : 0 < y
  --> ⊢ 0 ≤ k (x, y).1 (x, y).2 * q (x, y).2 * (↑↑F (x, y).1 ^ 2 / p (x, y).1)
  · have := hk.nn x a y b; have := hp.pos x a; have := hq.pos y b
    --> this✝¹ : 0 ≤ k x y;  this✝ : 0 < p x;  this : 0 < q y
    dsimp only; /-> ⊢ 0 ≤ k x y * q y * (↑↑F x ^ 2 / p x) -/ positivity
  --> x : ℝ;  a : 0 < x
  --> ⊢ IntLe (fun y => k (x, y).1 (x, y).2 * q (x, y).2 * (↑↑F (x, y).1 ^ 2 / p (x, y).1)) (A x * ↑↑F x ^ 2)
  · have := hp.pos x a
    --> this : 0 < p x
    dsimp only
    --> ⊢ IntLe (fun y => k x y * q y * (↑↑F x ^ 2 / p x)) (A x * ↑↑F x ^ 2)
    refine ⟨(h x a).1.mul_const _, ?_⟩
    --> ⊢ ∫ (x_1 : ℝ), (fun y => k x y * q y * (↑↑F x ^ 2 / p x)) x_1 ∂μ ≤ A x * ↑↑F x ^ 2
    rw [integral_mul_const]
    --> ⊢ (∫ (a : ℝ), k x a * q a ∂μ) * (↑↑F x ^ 2 / p x) ≤ A x * ↑↑F x ^ 2
    refine (mul_le_mul_of_nonneg_right (h x a).2 (by positivity)).trans_eq ?_
    --> ⊢ A x * p x * (↑↑F x ^ 2 / p x) = A x * ↑↑F x ^ 2
    field_simp

def IsKer (T : H →L[ℝ] H) (k : ℝ → ℝ → ℝ) : Prop :=
  ∀ F : H, ∀ᵐ x ∂μ, HasI (fun y => k x y * F y) (T F x)

lemma exists_op {k p q} {A B C : ℝ} (hk : Pos k) (hp : Wt p) (hq : Wt q) (A0 : 0 < A) (C0 : 0 ≤ C)
    (hC : A * B ≤ C ^ 2) (h1 : ∀ x, 0 < x → IntLe (fun y => k x y * q y) (A * p x))
    (h2 : ∀ y, 0 < y → IntLe (fun x => k x y * p x) (B * q y)) :
    ∃ T, IsKer T k ∧ ∀ F, ‖T F‖ ≤ C * ‖F‖ := by
  have key : ∀ F : H, ∃ G : H, (∀ᵐ x ∂μ, HasI (fun y => k x y * F y) (G x)) ∧ ‖G‖ ≤ C * ‖F‖ := by
    intro F
    --> F : ↥H
    obtain ⟨i, b⟩ := schur_half F hk.flip hq hp h2 ((hasI_sq F).mul B)
    --> i : Integrable (fun z => k z.2 z.1 * p z.2 * (↑↑F z.1 ^ 2 / q z.1)) (μ.prod μ)
    --> b : ∫ (z : ℝ × ℝ), k z.2 z.1 * p z.2 * (↑↑F z.1 ^ 2 / q z.1) ∂μ.prod μ ≤ B * ‖F‖ ^ 2
    rw [integral_prod_symm _ i] at b
    --> b : ∫ (y : ℝ), ∫ (x : ℝ), k (x, y).2 (x, y).1 * p (x, y).2 * (↑↑F (x, y).1 ^ 2 / q (x, y).1) ∂μ ∂μ ≤ B * ‖F‖ ^ 2
    have m : Measurable fun z : ℝ × ℝ => k z.1 z.2 * F z.2 := hk.meas.mul (by fun_prop)
    have pt : ∀ᵐ x ∂μ, Integrable (fun y => k x y * F y) μ ∧
        (∫ y, k x y * F y ∂μ) ^ 2 ≤ A * ∫ y, k x y * p x * (F y ^ 2 / q y) ∂μ := by
      filter_upwards [i.prod_left_ae, ae_pos] with x ix x0
      --> x : ℝ;  ix : Integrable (fun x_1 => k x x_1 * p x * (↑↑F x_1 ^ 2 / q x_1)) μ;  x0 : 0 < x
      have px := hp.pos x x0
      --> px : 0 < p x
      have am : ∀ t u y, 0 < y → 2 * t * (k x y * u) ≤ t ^ 2 / p x * (k x y * q y) + k x y * p x * (u ^ 2 / q y) := by
        intro t u y y0
        --> t u y : ℝ;  y0 : 0 < y
        have := hq.pos y y0; have := hk.nn x x0 y y0
        --> this✝ : 0 < q y;  this : 0 ≤ k x y
        rw [← sub_nonneg]
        --> ⊢ 0 ≤ t ^ 2 / p x * (k x y * q y) + k x y * p x * (u ^ 2 / q y) - 2 * t * (k x y * u)
        have e : t ^ 2 / p x * (k x y * q y) + k x y * p x * (u ^ 2 / q y) - 2 * t * (k x y * u) =
          k x y * (t * q y - p x * u) ^ 2 / (p x * q y) := by field_simp; /-> ⊢ k x y * (t ^ 2 * q y ^ 2 + p x ^ 2 * u ^ 2 - t * p x * q y * u * 2) = k x y * (t * q y - p x * u) ^ 2 -/ ring
        rw [e]; /-> ⊢ 0 ≤ k x y * (t * q y - p x * u) ^ 2 / (p x * q y) -/ positivity
      have j : Integrable (fun y => k x y * F y) μ := by
        refine (((h1 x x0).1.const_mul (1 ^ 2 / p x)).add ix).mono'
          (m.comp measurable_prodMk_left).aestronglyMeasurable (ae_pos.mono fun y y0 => ?_)
        --> y : ℝ;  y0 : 0 < y
        --> ⊢ ‖k x y * ↑↑F y‖ ≤ ((fun x_1 => 1 ^ 2 / p x * (k x x_1 * q x_1)) + fun x_1 => k x x_1 * p x * (↑↑F x_1 ^ 2 / q x_1)) y
        have a := am 1 |F y| y y0
        --> a : 2 * 1 * (k x y * |↑↑F y|) ≤ 1 ^ 2 / p x * (k x y * q y) + k x y * p x * (|↑↑F y| ^ 2 / q y)
        have n := hk.nn x x0 y y0
        --> n : 0 ≤ k x y
        rw [sq_abs] at a
        --> a : 2 * 1 * (k x y * |↑↑F y|) ≤ 1 ^ 2 / p x * (k x y * q y) + k x y * p x * (↑↑F y ^ 2 / q y)
        rw [norm_mul, Real.norm_of_nonneg n, Real.norm_eq_abs]
        --> ⊢ k x y * |↑↑F y| ≤ …
        simp only [Pi.add_apply]
        --> ⊢ k x y * |↑↑F y| ≤ 1 ^ 2 / p x * (k x y * q y) + k x y * p x * (↑↑F y ^ 2 / q y)
        linarith [mul_nonneg n (abs_nonneg (F y))]
      refine ⟨j, ?_⟩
      --> ⊢ (∫ (y : ℝ), k x y * ↑↑F y ∂μ) ^ 2 ≤ A * ∫ (y : ℝ), k x y * p x * (↑↑F y ^ 2 / q y) ∂μ
      obtain ⟨t, ht⟩ : ∃ t, ∫ y, k x y * F y ∂μ = A * t := ⟨_ / A, (mul_div_cancel₀ _ A0.ne').symm⟩
      have l := integral_mono_ae (j.const_mul (2 * t)) (((h1 x x0).1.const_mul (t ^ 2 / p x)).add ix)
        (ae_pos.mono fun y y0 => am t (F y) y y0)
      --> l : ∫ (x_1 : ℝ), 2 * t * (k x x_1 * ↑↑F x_1) ∂μ ≤ ∫ (x_1 : ℝ), ((fun x_2 => t ^ 2 / p x * (k x x_2 * q x_2)) + fun x_2 => k x x_2 * p x * (↑↑F x_2 ^ 2 / q x_2)) x_1 ∂μ
      rw [integral_add' ((h1 x x0).1.const_mul _) ix, integral_const_mul, integral_const_mul, ht] at l
      --> l : 2 * t * (A * t) ≤ t ^ 2 / p x * ∫ (a : ℝ), k x a * q a ∂μ + ∫ (a : ℝ), k x a * p x * (↑↑F a ^ 2 / q a) ∂μ
      have l2 := mul_le_mul_of_nonneg_left (h1 x x0).2 (show 0 ≤ t ^ 2 / p x by positivity)
      --> l2 : t ^ 2 / p x * ∫ (x_1 : ℝ), (fun y => k x y * q y) x_1 ∂μ ≤ t ^ 2 / p x * (A * p x)
      have e : t ^ 2 / p x * (A * p x) = A * t ^ 2 := by field_simp
      rw [ht, mul_pow, sq, mul_assoc]
      --> ⊢ A * (A * t ^ 2) ≤ A * ∫ (y : ℝ), k x y * p x * (↑↑F y ^ 2 / q y) ∂μ
      exact mul_le_mul_of_nonneg_left (by linarith) A0.le
    have ms : AEStronglyMeasurable (fun x => ∫ y, k x y * F y ∂μ) μ :=
      m.aestronglyMeasurable.integral_prod_right' (ν := μ)
    have dom := i.integral_prod_right.const_mul A
    --> dom : Integrable (fun x => A * ∫ (x_1 : ℝ), k (x_1, x).2 (x_1, x).1 * p (x_1, x).2 * (↑↑F (x_1, x).1 ^ 2 / q (x_1, x).1) ∂μ) μ
    have mem : MemLp (fun x => ∫ y, k x y * F y ∂μ) 2 μ :=
      (memLp_two_iff_integrable_sq ms).2 (dom.mono' (ms.pow 2) (pt.mono fun x h => by
        --> x : ℝ
        --> h : Integrable (fun y => k x y * ↑↑F y) μ ∧ (∫ (y : ℝ), k x y * ↑↑F y ∂μ) ^ 2 ≤ A * ∫ (y : ℝ), k x y * p x * (↑↑F y ^ 2 / q y) ∂μ
        --> ⊢ ‖(∫ (y : ℝ), k x y * ↑↑F y ∂μ) ^ 2‖ ≤ A * ∫ (x_1 : ℝ), k (x_1, x).2 (x_1, x).1 * p (x_1, x).2 * (↑↑F (x_1, x).1 ^ 2 / q (x_1, x).1) ∂μ
        rw [Real.norm_of_nonneg (sq_nonneg _)]; /-> ⊢ (∫ (y : ℝ), k x y * ↑↑F y ∂μ) ^ 2 ≤ … -/ exact h.2))
    refine ⟨toL fun x => ∫ y, k x y * F y ∂μ, ?_, ?_⟩
    --> ⊢ ∀ᵐ (x : ℝ) ∂μ, HasI (fun y => k x y * ↑↑F y) (↑↑(toL fun x => ∫ (y : ℝ), k x y * ↑↑F y ∂μ) x)
    · filter_upwards [pt, toL_ae mem] with x a b using ⟨a.1, b.symm⟩
    --> ⊢ ‖toL fun x => ∫ (y : ℝ), k x y * ↑↑F y ∂μ‖ ≤ C * ‖F‖
    · refine le_of_sq_le_sq ?_ (by positivity)
      --> ⊢ ‖toL fun x => ∫ (y : ℝ), k x y * ↑↑F y ∂μ‖ ^ 2 ≤ (C * ‖F‖) ^ 2
      rw [← (hasI_sq _).2]
      --> ⊢ ∫ (x : ℝ), (fun x => ↑↑(toL fun x => ∫ (y : ℝ), k x y * ↑↑F y ∂μ) x ^ 2) x ∂μ ≤ (C * ‖F‖) ^ 2
      refine (integral_mono_ae (hasI_sq _).1 dom ?_).trans ?_
      --> ⊢ … ≤ᵐ[μ] fun x => A * ∫ (x_1 : ℝ), k (x_1, x).2 (x_1, x).1 * p (x_1, x).2 * (↑↑F (x_1, x).1 ^ 2 / q (x_1, x).1) ∂μ
      · filter_upwards [pt, toL_ae mem] with x a b; rw [b]; /-> x : ℝ;  a : Integrable (fun y => k x y * ↑↑F y) μ ∧ (∫ (y : ℝ), k x y * ↑↑F y ∂μ) ^ 2 ≤ A * ∫ (y : ℝ), k x y * p x * (↑↑F y ^ 2 / q y) ∂μ;  b : ↑↑(toL fun x => ∫ (y : ℝ), k x y * ↑↑F y ∂μ) x = ∫ (y : ℝ), k x y * ↑↑F y ∂μ  ⊢ (∫ (y : ℝ), k x y * ↑↑F y ∂μ) ^ 2 ≤ A * ∫ (x_1 : ℝ), k x x_1 * p x * (↑↑F x_1 ^ 2 / q x_1) ∂μ -/ exact a.2
      --> ⊢ ∫ (x : ℝ), A * ∫ (x_1 : ℝ), k (x_1, x).2 (x_1, x).1 * p (x_1, x).2 * (↑↑F (x_1, x).1 ^ 2 / q (x_1, x).1) ∂μ ∂μ ≤ (C * ‖F‖) ^ 2
      · rw [integral_const_mul]
        --> ⊢ A * ∫ (a : ℝ), ∫ (x : ℝ), k (x, a).2 (x, a).1 * p (x, a).2 * (↑↑F (x, a).1 ^ 2 / q (x, a).1) ∂μ ∂μ ≤ (C * ‖F‖) ^ 2
        have := mul_le_mul_of_nonneg_left b A0.le
        --> this : A * ∫ (y : ℝ), ∫ (x : ℝ), k (x, y).2 (x, y).1 * p (x, y).2 * (↑↑F (x, y).1 ^ 2 / q (x, y).1) ∂μ ∂μ ≤ A * (B * ‖F‖ ^ 2)
        have := mul_le_mul_of_nonneg_right hC (sq_nonneg ‖F‖)
        --> this : A * B * ‖F‖ ^ 2 ≤ C ^ 2 * ‖F‖ ^ 2
        linarith
  choose T hT bT using key
  --> T : ↥H → ↥H;  hT : ∀ (F : ↥H), ∀ᵐ (x : ℝ) ∂μ, HasI (fun y => k x y * ↑↑F y) (↑↑(T F) x)
  --> bT : ∀ (F : ↥H), ‖T F‖ ≤ C * ‖F‖
  refine ⟨LinearMap.mkContinuous ⟨⟨T, fun F G => Lp.ext ?_⟩, fun a F => Lp.ext ?_⟩ C bT, hT, bT⟩
  --> F G : ↥H  ⊢ ↑↑(T (F + G)) =ᵐ[μ] ↑↑(T F + T G)
  · filter_upwards [hT F, hT G, hT (F + G), Lp.coeFn_add (T F) (T G)] with x a b c d
    --> x : ℝ;  a : HasI (fun y => k x y * ↑↑F y) (↑↑(T F) x);  b : HasI (fun y => k x y * ↑↑G y) (↑↑(T G) x)
    --> c : HasI (fun y => k x y * ↑↑(F + G) y) (↑↑(T (F + G)) x)
    --> d : ↑↑(T F + T G) x = (↑↑(T F) + ↑↑(T G)) x  ⊢ ↑↑(T (F + G)) x = ↑↑(T F + T G) x
    rw [d, ← c.2]
    --> ⊢ ∫ (x_1 : ℝ), (fun y => k x y * ↑↑(F + G) y) x_1 ∂μ = (↑↑(T F) + ↑↑(T G)) x
    exact ((a.add b).ae ((Lp.coeFn_add F G).mono fun y h => by rw [h, Pi.add_apply, mul_add])).2
  --> a : ℝ;  F : ↥H
  --> ⊢ ↑↑({ toFun := T, map_add' := ⋯ }.toFun (a • F)) =ᵐ[μ] ↑↑((RingHom.id ℝ) a • { toFun := T, map_add' := ⋯ }.toFun F)
  · filter_upwards [hT F, hT (a • F), Lp.coeFn_smul a (T F)] with x b c d
    --> x : ℝ;  b : HasI (fun y => k x y * ↑↑F y) (↑↑(T F) x)
    --> c : HasI (fun y => k x y * ↑↑(a • F) y) (↑↑(T (a • F)) x);  d : ↑↑(a • T F) x = (a • ↑↑(T F)) x
    --> ⊢ ↑↑(T (a • F)) x = ↑↑((RingHom.id ℝ) a • T F) x
    show T (a • F) x = (a • T F) x
    rw [d, ← c.2]
    --> ⊢ ∫ (x_1 : ℝ), (fun y => k x y * ↑↑(a • F) y) x_1 ∂μ = (a • ↑↑(T F)) x
    exact ((b.mul a).ae ((Lp.coeFn_smul a F).mono fun y h => by
      --> y : ℝ;  h : ↑↑(a • F) y = (a • ↑↑F) y  ⊢ a * (k x y * ↑↑F y) = k x y * ↑↑(a • F) y
      rw [h, Pi.smul_apply, smul_eq_mul]; ring)).2

lemma IsKer.prod {T k} (h : IsKer T k) (hk : Pos k) (G F : H) :
    Integrable (fun z : ℝ × ℝ => G z.1 * (k z.1 z.2 * F z.2)) (μ.prod μ) ∧
      ∫ z, G z.1 * (k z.1 z.2 * F z.2) ∂μ.prod μ = ⟪G, T F⟫ := by
  have := hk.meas
  --> this : Measurable fun z => k z.1 z.2
  have i : Integrable (fun z : ℝ × ℝ => |G z.1| * (k z.1 z.2 * |F z.2|)) (μ.prod μ) := by
    refine (integrable_prod_nn (by fun_prop) (fun x a y b => ?_) ?_
      (hasI_inner (G := T |F|) (Lp.coeFn_abs G) (ae_of_all _ fun _ => rfl)).1).1
    --> x : ℝ;  a : 0 < x;  y : ℝ;  b : 0 < y  ⊢ 0 ≤ |↑↑G (x, y).1| * (k (x, y).1 (x, y).2 * |↑↑F (x, y).2|)
    · have := hk.nn x a y b; dsimp only; /-> this : 0 ≤ k x y  ⊢ 0 ≤ |↑↑G x| * (k x y * |↑↑F y|) -/ positivity
    --> ⊢ ∀ᵐ (x : ℝ) ∂μ, IntLe (fun y => |↑↑G (x, y).1| * (k (x, y).1 (x, y).2 * |↑↑F (x, y).2|)) (|↑↑G x| * ↑↑(T |F|) x)
    · filter_upwards [h |F|] with x hx
      --> x : ℝ;  hx : HasI (fun y => k x y * ↑↑|F| y) (↑↑(T |F|) x)
      --> ⊢ IntLe (fun y => |↑↑G x| * (k x y * |↑↑F y|)) (|↑↑G x| * ↑↑(T |F|) x)
      exact ((hx.ae ((Lp.coeFn_abs F).mono fun y e => by rw [e])).mul _).le
  have j : Integrable (fun z : ℝ × ℝ => G z.1 * (k z.1 z.2 * F z.2)) (μ.prod μ) :=
    i.mono' (Measurable.aestronglyMeasurable (by fun_prop)) (ae_pos2.mono fun z hz => by
      --> z : ℝ × ℝ;  hz : 0 < z.1 ∧ 0 < z.2
      --> ⊢ ‖↑↑G z.1 * (k z.1 z.2 * ↑↑F z.2)‖ ≤ |↑↑G z.1| * (k z.1 z.2 * |↑↑F z.2|)
      simp [abs_of_nonneg (hk.nn _ hz.1 _ hz.2)])
  refine ⟨j, ?_⟩
  --> ⊢ ∫ (z : ℝ × ℝ), ↑↑G z.1 * (k z.1 z.2 * ↑↑F z.2) ∂μ.prod μ = ⟪G, T F⟫
  rw [integral_prod _ j, ← (hasI_inner' G (T F)).2]
  --> ⊢ ∫ (x : ℝ), ∫ (y : ℝ), ↑↑G (x, y).1 * (k (x, y).1 (x, y).2 * ↑↑F (x, y).2) ∂μ ∂μ = ∫ (x : ℝ), (fun x => ↑↑G x * ↑↑(T F) x) x ∂μ
  exact integral_congr_ae ((h F).mono fun x hx => (hx.mul (G x)).2)

lemma IsKer.adj {T T' k} (h : IsKer T k) (h' : IsKer T' fun x y => k y x) (hk : Pos k) (G F : H) :
    ⟪G, T F⟫ = ⟪F, T' G⟫ := by
  rw [← (h.prod hk G F).2, ← (h'.prod hk.flip F G).2, ← integral_prod_swap]
  --> ⊢ ∫ (z : ℝ × ℝ), ↑↑G z.swap.1 * (k z.swap.1 z.swap.2 * ↑↑F z.swap.2) ∂μ.prod μ = ∫ (z : ℝ × ℝ), ↑↑F z.1 * (k z.2 z.1 * ↑↑G z.2) ∂μ.prod μ
  congr 1; ext z; simp only [Prod.fst_swap, Prod.snd_swap]; /-> z : ℝ × ℝ  ⊢ ↑↑G z.2 * (k z.2 z.1 * ↑↑F z.1) = ↑↑F z.1 * (k z.2 z.1 * ↑↑G z.2) -/ ring

lemma IsKer.app {T k} (h : IsKer T k) {F : H} {f : ℝ → ℝ} (e : ∀ᵐ x ∂μ, F x = f x) :
    ∀ᵐ x ∂μ, HasI (fun y => k x y * f y) (T F x) :=
  (h F).mono fun x hx => hx.ae (e.mono fun y hy => by rw [hy])

lemma IsKer.comp {T k l ψ} (h : IsKer T k) (hk : Pos k) (hl : Pos l) (hψ : Wt ψ) {F : H}
    (hF : ∀ᵐ y ∂μ, HasI (fun b => l y b * ψ b) (F y)) :
    ∀ᵐ x ∂μ, HasI (fun b => (∫ y, k x y * l y b ∂μ) * ψ b) (T F x) := by
  filter_upwards [h F, ae_pos] with x hx x0
  --> x : ℝ;  hx : HasI (fun y => k x y * ↑↑F y) (↑↑(T F) x);  x0 : 0 < x
  have := hl.meas; have := hψ.meas
  --> this✝ : Measurable fun z => l z.1 z.2;  this : Measurable ψ
  have : Measurable (k x) := hk.meas.comp measurable_prodMk_left
  have i : Integrable (fun z : ℝ × ℝ => k x z.1 * (l z.1 z.2 * ψ z.2)) (μ.prod μ) :=
    (integrable_prod_nn (by fun_prop)
      (fun y a b c => mul_nonneg (hk.nn x x0 y a) (mul_nonneg (hl.nn y a b c) (hψ.pos b c).le))
      (hF.mono fun y hy => (hy.mul (k x y)).le) hx.1).1
  refine HasI.congr ⟨i.integral_prod_right, rfl⟩ (fun b _ => ?_) ?_
  --> b : ℝ;  x✝ : 0 < b
  --> ⊢ ∫ (x_1 : ℝ), k x (x_1, b).1 * (l (x_1, b).1 (x_1, b).2 * ψ (x_1, b).2) ∂μ = (∫ (y : ℝ), k x y * l y b ∂μ) * ψ b
  · simp only [← integral_mul_const, mul_assoc]
  --> ⊢ ∫ (x_1 : ℝ), ∫ (x_2 : ℝ), k x (x_2, x_1).1 * (l (x_2, x_1).1 (x_2, x_1).2 * ψ (x_2, x_1).2) ∂μ ∂μ = ↑↑(T F) x
  · rw [← integral_prod_symm _ i, integral_prod _ i, ← hx.2]
    --> ⊢ ∫ (x_1 : ℝ), ∫ (y : ℝ), k x (x_1, y).1 * (l (x_1, y).1 (x_1, y).2 * ψ (x_1, y).2) ∂μ ∂μ = ∫ (x_1 : ℝ), (fun y => k x y * ↑↑F y) x_1 ∂μ
    exact integral_congr_ae (hF.mono fun y hy => (hy.mul (k x y)).2)

/-! ## The radial kernel, the Abel transform, and the identities between them -/

def disc (C x y : ℝ) : ℝ := C * (x - y) ^ 2 + (1 - C) * ((x + y) ^ 2 + 2 * (x + y) + (1 - C))
def kK (C x y : ℝ) : ℝ := 1 / √(disc C x y)
def sK (x b : ℝ) : ℝ := 1 / √(sinh b ^ 2 - x)
def kap (C t : ℝ) : ℝ := 1 / √(cosh t ^ 2 - C)
def cK (C a b : ℝ) : ℝ := kap C (a - b) - kap C (a + b)
def vK (a b : ℝ) : ℝ := if a < b then 2 * sinh a / (cosh a + cosh b) else 0

structure OK (C : ℝ) : Prop where
  pos : 0 < C
  lt : 0 < 1 - C

lemma kK_symm (C x y : ℝ) : kK C x y = kK C y x := by unfold kK disc; /-> ⊢ 1 / √(C * (x - y) ^ 2 + (1 - C) * ((x + y) ^ 2 + 2 * (x + y) + (1 - C))) = 1 / √(C * (y - x) ^ 2 + (1 - C) * ((y + x) ^ 2 + 2 * (y + x) + (1 - C))) -/ ring_nf
lemma kK_nn (C x y : ℝ) : 0 ≤ kK C x y := by unfold kK; /-> ⊢ 0 ≤ 1 / √(disc C x y) -/ positivity
lemma sK_nn (x y : ℝ) : 0 ≤ sK x y := by unfold sK; /-> ⊢ 0 ≤ 1 / √(sinh y ^ 2 - x) -/ positivity
lemma kK_pos (C : ℝ) : Pos (kK C) := ⟨by unfold kK disc; fun_prop, fun _ _ _ _ => kK_nn _ _ _⟩
lemma sK_pos : Pos sK := ⟨by unfold sK; fun_prop, fun _ _ _ _ => sK_nn _ _⟩
lemma vK_pos : Pos vK :=
  ⟨Measurable.ite (measurableSet_lt measurable_fst measurable_snd) (by fun_prop) measurable_const,
    fun a ha b _ => by unfold vK; have := sinh_pos_iff.2 ha; /-> this : 0 < sinh a  ⊢ 0 ≤ if a < b then 2 * sinh a / (cosh a + cosh b) else 0 -/ positivity⟩
lemma OK.cosh {C : ℝ} (h : OK C) (t : ℝ) : 0 < cosh t ^ 2 - C := by
  nlinarith [one_le_cosh t, h.lt]
lemma cK_pos {C : ℝ} (h : OK C) : Pos (cK C) := by
  refine ⟨by unfold cK kap; fun_prop, fun a ha b hb => sub_nonneg.2 ?_⟩
  --> a : ℝ;  ha : 0 < a;  b : ℝ;  hb : 0 < b  ⊢ kap C (a + b) ≤ kap C (a - b)
  have := h.cosh (a - b)
  --> this : 0 < cosh (a - b) ^ 2 - C
  have : cosh (a - b) ≤ cosh (a + b) :=
    cosh_le_cosh.2 (abs_le_abs (by linarith) (by linarith))
  unfold kap; /-> ⊢ 1 / √(cosh (a + b) ^ 2 - C) ≤ 1 / √(cosh (a - b) ^ 2 - C) -/ gcongr

lemma sK_zero {x b : ℝ} (h : sinh b ^ 2 ≤ x) : sK x b = 0 := by
  rw [sK, sqrt_eq_zero_of_nonpos (by linarith), div_zero]

lemma disc_pos {C x y : ℝ} (h : OK C) (hx : 0 ≤ x) (hy : 0 ≤ y) : 0 < disc C x y := by
  have := h.pos; have := h.lt; unfold disc; /-> this✝ : 0 < C;  this : 0 < 1 - C  ⊢ 0 < C * (x - y) ^ 2 + (1 - C) * ((x + y) ^ 2 + 2 * (x + y) + (1 - C)) -/ positivity

lemma sqrt_disc_le {C x y : ℝ} (h : OK C) (hx : 0 ≤ x) (hy : 0 ≤ y) : √(disc C x y) ≤ x + y + (1 - C) := by
  have := h.pos; have := h.lt
  --> this✝ : 0 < C;  this : 0 < 1 - C
  refine sqrt_le_iff.2 ⟨by positivity, ?_⟩
  --> ⊢ disc C x y ≤ (x + y + (1 - C)) ^ 2
  have : 0 ≤ C * x * y := by positivity
  unfold disc; /-> ⊢ C * (x - y) ^ 2 + (1 - C) * ((x + y) ^ 2 + 2 * (x + y) + (1 - C)) ≤ (x + y + (1 - C)) ^ 2 -/ linarith

lemma kK_le {C x y : ℝ} (h : OK C) (hx : 0 < x) (hy : 0 < y) : kK C x y ≤ 1 / ((1 - C) * (1 + x + y)) := by
  have := h.pos; have := h.lt
  --> this✝ : 0 < C;  this : 0 < 1 - C
  refine one_div_le_one_div_of_le (by positivity) (le_sqrt_of_sq_le ?_)
  --> ⊢ ((1 - C) * (1 + x + y)) ^ 2 ≤ disc C x y
  have : 0 ≤ C * (x - y) ^ 2 + C * (1 - C) * ((x + y) ^ 2 + 2 * (x + y)) := by positivity
  unfold disc; /-> ⊢ ((1 - C) * (1 + x + y)) ^ 2 ≤ C * (x - y) ^ 2 + (1 - C) * ((x + y) ^ 2 + 2 * (x + y) + (1 - C)) -/ linarith

lemma arctan_lim : Tendsto arctan atTop (𝓝 (π / 2)) := tendsto_arctan_atTop.mono_right nhdsWithin_le_nhds

lemma hasI_carleman {c : ℝ} (hc : 0 < c) : HasI (fun y => 1 / ((c + y) * √y)) (π / √c) := by
  have s0 := sqrt_pos.2 hc
  --> s0 : 0 < √c
  refine hasI_Ioi (fun y => 2 / √c * arctan (√y / √c)) le_rfl (by fun_prop) (fun y (hy : 0 < y) => ?_)
    (fun y (hy : 0 < y) => by positivity)
    ((arctan_lim.comp (tendsto_sqrt_atTop.atTop_div_const s0)).const_mul _)
    (fun _ a b => absurd a b.not_gt) (by simp)
  --> y : ℝ;  hy : 0 < y  ⊢ HasDerivAt (fun y => 2 / √c * arctan (√y / √c)) (1 / ((c + y) * √y)) y
  refine (((hasDerivAt_sqrt hy.ne').div_const √c).arctan.const_mul _).congr_deriv ?_
  --> ⊢ 2 / √c * (1 / (1 + (√y / √c) ^ 2) * (1 / (2 * √y) / √c)) = 1 / ((c + y) * √y)
  have := sqrt_pos.2 hy
  --> this : 0 < √y
  field_simp
  --> ⊢ c + y = √c ^ 2 + √y ^ 2
  rw [sq_sqrt hc.le, sq_sqrt hy.le]

def wt (x : ℝ) : ℝ := 1 / √(1 + x)
lemma wt_Wt : Wt wt := ⟨by unfold wt; fun_prop, fun x h => by unfold wt; /-> ⊢ 0 < 1 / √(1 + x) -/ positivity⟩

lemma kK_wt {C x : ℝ} (h : OK C) (hx : 0 < x) : IntLe (fun y => kK C x y * wt y) (π / (1 - C) * wt x) := by
  have := h.lt
  --> this : 0 < 1 - C
  refine ((hasI_carleman (c := 1 + x) (by positivity)).mul (1 / (1 - C))).dom
    (by unfold kK disc wt; fun_prop) (fun y hy => ⟨mul_nonneg (kK_nn _ _ _) (wt_Wt.pos y hy).le, ?_⟩)
    (le_of_eq (by unfold wt; /-> ⊢ 1 / (1 - C) * (π / √(1 + x)) = π / (1 - C) * (1 / √(1 + x)) -/ ring))
  --> y : ℝ;  hy : 0 < y  ⊢ kK C x y * wt y ≤ 1 / (1 - C) * (1 / ((1 + x + y) * √y))
  have w : wt y ≤ 1 / √y := by unfold wt; gcongr; /-> ⊢ y ≤ 1 + y -/ linarith
  refine (mul_le_mul (kK_le h hx hy) w (wt_Wt.pos y hy).le (by positivity)).trans_eq ?_
  --> ⊢ 1 / ((1 - C) * (1 + x + y)) * (1 / √y) = 1 / (1 - C) * (1 / ((1 + x + y) * √y))
  field_simp

def Kop (C : ℝ) : H →L[ℝ] H := Classical.epsilon fun T => IsKer T (kK C)

lemma Kop_ker {C : ℝ} (h : OK C) : IsKer (Kop C) (kK C) := by
  have p : 0 < π / (1 - C) := div_pos pi_pos h.lt
  obtain ⟨T, hT, -⟩ := exists_op (kK_pos C) wt_Wt wt_Wt p p.le (sq _).ge (fun x hx => kK_wt h hx)
    (fun x hx => by simpa only [kK_symm C x] using kK_wt h hx)
  --> T : ↥H →L[ℝ] ↥H;  hT : IsKer T (kK C)
  exact Classical.epsilon_spec (p := fun T => IsKer T (kK C)) ⟨T, hT⟩

lemma Kop_symm {C : ℝ} (h : OK C) (F G : H) : ⟪F, Kop C G⟫ = ⟪G, Kop C F⟫ :=
  (Kop_ker h).adj (by convert Kop_ker h using 3; exact kK_symm _ _ _) (kK_pos C) F G

lemma sinh_sq_lt {a b : ℝ} (ha : 0 < a) (h : a < b) : sinh a ^ 2 < sinh b ^ 2 :=
  pow_lt_pow_left₀ (sinh_lt_sinh.2 h) (sinh_pos_iff.2 ha).le two_ne_zero
lemma sinh_sq_le {a b : ℝ} (ha : 0 < a) (h : a ≤ b) : sinh a ^ 2 ≤ sinh b ^ 2 :=
  pow_le_pow_left₀ (sinh_pos_iff.2 ha).le (sinh_le_sinh.2 h) 2
lemma exists_sinh {x : ℝ} (h : 0 < x) : ∃ a, 0 < a ∧ x = sinh a ^ 2 :=
  ⟨arsinh √x, arsinh_pos_iff.2 (sqrt_pos.2 h), by rw [sinh_arsinh, sq_sqrt h.le]⟩
lemma sinh_sq_lim : Tendsto (fun a => sinh a ^ 2) atTop atTop :=
  (tendsto_pow_atTop two_ne_zero).comp sinhOrderIso.tendsto_atTop
lemma sinh_sq_deriv (a : ℝ) : HasDerivAt (fun a => sinh a ^ 2) (2 * sinh a * cosh a) a :=
  ((hasDerivAt_sinh a).fun_pow 2).congr_deriv (by simp)

lemma sK_col {b : ℝ} (hb : 0 < b) : IntLe (fun x => sK x b * (1 / √x)) (π * 1) := by
  have s0 := sinh_pos_iff.2 hb
  --> s0 : 0 < sinh b
  refine (hasI_Ioo (fun x => 2 * arcsin (√x / sinh b)) le_rfl (sq_nonneg (sinh b)) (by fun_prop)
    (fun x hx => ?_) (fun x _ => by unfold sK; /-> x : ℝ;  x✝ : x ∈ Ioo 0 (sinh b ^ 2)  ⊢ 0 ≤ 1 / √(sinh b ^ 2 - x) * (1 / √x) -/ positivity)
    (fun x a c => by rw [sK_zero (not_lt.1 fun d => c ⟨a, d⟩), zero_mul])
    (by rw [sqrt_sq s0.le, div_self s0.ne']; simp; ring)).le
  --> x : ℝ;  hx : x ∈ Ioo 0 (sinh b ^ 2)
  --> ⊢ HasDerivAt (fun x => 2 * arcsin (√x / sinh b)) (sK x b * (1 / √x)) x
  have r0 := sqrt_pos.2 hx.1
  --> r0 : 0 < √x
  have r1 : √x / sinh b < 1 := (div_lt_one s0).2 ((sqrt_lt' s0).2 hx.2)
  refine (((hasDerivAt_arcsin (by linarith [div_pos r0 s0]) r1.ne).comp x
    ((hasDerivAt_sqrt hx.1.ne').div_const (sinh b))).const_mul 2).congr_deriv ?_
  --> ⊢ 2 * (1 / √(1 - (√x / sinh b) ^ 2) * (1 / (2 * √x) / sinh b)) = sK x b * (1 / √x)
  have := sqrt_pos.2 (sub_pos.2 hx.2)
  --> this : 0 < √(sinh b ^ 2 - x)
  rw [div_pow, sq_sqrt hx.1.le, one_sub_div (by positivity), sqrt_div' _ (sq_nonneg _), sqrt_sq s0.le, sK]
  --> ⊢ 2 * (1 / (√(sinh b ^ 2 - x) / sinh b) * (1 / (2 * √x) / sinh b)) = 1 / √(sinh b ^ 2 - x) * (1 / √x)
  field_simp

lemma sK_row {x : ℝ} (hx : 0 < x) : IntLe (fun b => sK x b * 1) (π / 2 * (1 / √x)) := by
  obtain ⟨a, ha, rfl⟩ := exists_sinh hx
  --> a : ℝ;  ha : 0 < a;  hx : 0 < sinh a ^ 2
  --> ⊢ IntLe (fun b => sK (sinh a ^ 2) b * 1) (π / 2 * (1 / √(sinh a ^ 2)))
  have s0 := sinh_pos_iff.2 ha
  --> s0 : 0 < sinh a
  have : HasI (fun b => sK (sinh a ^ 2) b * (cosh b / sinh b)) (π / 2 * (1 / √(sinh a ^ 2))) := by
    refine hasI_Ioi (l := π / 2 / sinh a) (fun b => arctan (√(sinh b ^ 2 - sinh a ^ 2) / sinh a) / sinh a) ha.le (by fun_prop)
      (fun b hb => ?_) (fun b hb => mul_nonneg (sK_nn _ _) (div_pos (cosh_pos _) (sinh_pos_iff.2 (ha.trans hb))).le)
      (by simpa only [Function.comp_def, ← sub_eq_add_neg] using ((arctan_lim.comp ((tendsto_sqrt_atTop.comp
        (tendsto_atTop_add_const_right _ (-(sinh a ^ 2)) sinh_sq_lim)).atTop_div_const s0)).div_const (sinh a)))
      (fun b p q => by rw [sK_zero (sinh_sq_le p q), zero_mul]) (by rw [sqrt_sq s0.le]; simp; /-> ⊢ π / 2 / sinh a = π / 2 * (sinh a)⁻¹ -/ ring)
    --> b : ℝ;  hb : b ∈ Ioi a
    --> ⊢ HasDerivAt (fun b => arctan (√(sinh b ^ 2 - sinh a ^ 2) / sinh a) / sinh a) (sK (sinh a ^ 2) b * (cosh b / sinh b)) b
    have d := sub_pos.2 (sinh_sq_lt ha hb)
    --> d : 0 < sinh b ^ 2 - sinh a ^ 2
    refine (((((sinh_sq_deriv b).sub_const _).sqrt d.ne').div_const _).arctan.div_const _).congr_deriv ?_
    --> ⊢ 1 / (1 + … ^ 2) * (2 * sinh b * cosh b / (2 * √(sinh b ^ 2 - sinh a ^ 2)) / sinh a) / sinh a = sK (sinh a ^ 2) b * (cosh b / sinh b)
    have := sqrt_pos.2 d; have := sinh_pos_iff.2 (ha.trans hb)
    --> this✝ : 0 < √(sinh b ^ 2 - sinh a ^ 2);  this : 0 < sinh b
    rw [div_pow, sq_sqrt d.le, sK, one_add_div hx.ne', add_sub_cancel]
    --> ⊢ 1 / (sinh b ^ 2 / sinh a ^ 2) * … / sinh a = 1 / √(sinh b ^ 2 - sinh a ^ 2) * (cosh b / sinh b)
    field_simp
  refine this.dom (by unfold sK; fun_prop) (fun b hb => ⟨by simpa using sK_nn _ _, ?_⟩) le_rfl
  --> b : ℝ;  hb : 0 < b  ⊢ sK (sinh a ^ 2) b * 1 ≤ sK (sinh a ^ 2) b * (cosh b / sinh b)
  exact mul_le_mul_of_nonneg_left ((one_le_div (sinh_pos_iff.2 hb)).2 (sinh_lt_cosh b).le) (sK_nn _ _)

lemma exists_S : ∃ S S' : H →L[ℝ] H, IsKer S sK ∧ IsKer S' (fun b x => sK x b) ∧ ∀ F, ‖S F‖ ≤ 3 * ‖F‖ := by
  have w1 : Wt fun x => 1 / √x := ⟨by fun_prop, fun x h => by positivity⟩
  have w2 : Wt fun _ => 1 := ⟨by fun_prop, fun x h => one_pos⟩
  --> w2 : Wt fun x => 1
  obtain ⟨S, a, b⟩ := exists_op (C := 3) sK_pos w1 w2 (by positivity) (by norm_num)
    (by nlinarith [pi_pos, pi_le_four]) (fun _ => sK_row) (fun _ => sK_col)
  --> S : ↥H →L[ℝ] ↥H;  a : IsKer S sK;  b : ∀ (F : ↥H), ‖S F‖ ≤ 3 * ‖F‖
  obtain ⟨S', c, -⟩ := exists_op (C := 3) sK_pos.flip w2 w1 pi_pos (by norm_num)
    (by nlinarith [pi_pos, pi_le_four]) (fun _ => sK_col) (fun _ => sK_row)
  --> S' : ↥H →L[ℝ] ↥H;  c : IsKer S' fun x y => sK y x
  exact ⟨S, S', a, c, b⟩

def Sop : H →L[ℝ] H := exists_S.choose
def Sadj : H →L[ℝ] H := exists_S.choose_spec.choose
lemma Sop_ker : IsKer Sop sK := exists_S.choose_spec.choose_spec.1
lemma Sadj_ker : IsKer Sadj fun b x => sK x b := exists_S.choose_spec.choose_spec.2.1
lemma Sop_norm (F : H) : ‖Sop F‖ ≤ 3 * ‖F‖ := exists_S.choose_spec.choose_spec.2.2 F
lemma Sop_adj (G F : H) : ⟪G, Sop F⟫ = ⟪Sadj G, F⟫ :=
  (Sop_ker.adj Sadj_ker sK_pos G F).trans (real_inner_comm _ _)

lemma gram_log {p q : ℝ} (hp : 0 < p) (h : p < q) :
    ∫ x, 1 / √(p ^ 2 - x) * (1 / √(q ^ 2 - x)) ∂μ = log ((q + p) / (q - p)) := by
  have hq := hp.trans h
  --> hq : 0 < q
  have d := sub_pos.2 h
  --> d : 0 < q - p
  have l : p ^ 2 < q ^ 2 := by nlinarith
  refine (hasI_Ioo (fun x => -2 * log (√(p ^ 2 - x) + √(q ^ 2 - x))) le_rfl (sq_nonneg p) ?_ (fun x hx => ?_)
    (fun x _ => by positivity) (fun x a c => ?_) ?_).2
  --> ⊢ ContinuousOn (fun x => -2 * log (√(p ^ 2 - x) + √(q ^ 2 - x))) (Icc 0 (p ^ 2))
  · refine continuousOn_const.mul (ContinuousOn.log (by fun_prop) fun x hx => ?_)
    --> x : ℝ;  hx : x ∈ Icc 0 (p ^ 2)  ⊢ √(p ^ 2 - x) + √(q ^ 2 - x) ≠ 0
    have := sub_pos.2 (hx.2.trans_lt l); /-> this : 0 < q ^ 2 - x -/ positivity
  --> x : ℝ;  hx : x ∈ Ioo 0 (p ^ 2)
  --> ⊢ HasDerivAt (fun x => -2 * log (√(p ^ 2 - x) + √(q ^ 2 - x))) (1 / √(p ^ 2 - x) * (1 / √(q ^ 2 - x))) x
  · have a := sub_pos.2 hx.2; have b := sub_pos.2 (hx.2.trans l)
    --> a : 0 < p ^ 2 - x;  b : 0 < q ^ 2 - x
    have := sqrt_pos.2 a; have := sqrt_pos.2 b
    --> this✝ : 0 < √(p ^ 2 - x);  this : 0 < √(q ^ 2 - x)
    refine ((((((hasDerivAt_id' x).const_sub _).sqrt a.ne').fun_add
      (((hasDerivAt_id' x).const_sub _).sqrt b.ne')).log (by positivity)).const_mul _).congr_deriv ?_
    --> ⊢ -2 * ((-1 / (2 * √(p ^ 2 - x)) + -1 / (2 * √(q ^ 2 - x))) / (√(p ^ 2 - x) + √(q ^ 2 - x))) = 1 / √(p ^ 2 - x) * (1 / √(q ^ 2 - x))
    field_simp; /-> ⊢ -(-√(q ^ 2 - x) + -√(p ^ 2 - x)) = √(p ^ 2 - x) + √(q ^ 2 - x) -/ ring
  --> x : ℝ;  a : 0 < x;  c : x ∉ Ioo 0 (p ^ 2)  ⊢ 1 / √(p ^ 2 - x) * (1 / √(q ^ 2 - x)) = 0
  · rw [sqrt_eq_zero_of_nonpos (sub_nonpos.2 (not_lt.1 fun d => c ⟨a, d⟩))]; /-> ⊢ 1 / 0 * (1 / √(q ^ 2 - x)) = 0 -/ simp
  --> ⊢ -2 * log (√(p ^ 2 - p ^ 2) + √(q ^ 2 - p ^ 2)) - -2 * log (√(p ^ 2 - 0) + √(q ^ 2 - 0)) = log ((q + p) / (q - p))
  · simp only [sub_self, sqrt_zero, zero_add, sub_zero]
    --> ⊢ -2 * log √(q ^ 2 - p ^ 2) - -2 * log (√(p ^ 2) + √(q ^ 2)) = log ((q + p) / (q - p))
    rw [sqrt_sq hp.le, sqrt_sq hq.le, log_sqrt (by linarith), sq_sub_sq, log_mul (by positivity) d.ne',
      log_div (by positivity) d.ne', add_comm p]
    --> ⊢ -2 * ((log (q + p) + log (q - p)) / 2) - -2 * log (q + p) = log (q + p) - log (q - p)
    ring

lemma gram_sum {a b : ℝ} (ha : 0 < a) (hb : 0 < b) (h : b ≠ a) :
    HasSum (fun n : ℕ => 2 / (2 * n + 1 : ℝ) * (exp (-(2 * n + 1) * |a - b|) - exp (-(2 * n + 1) * (a + b))))
      (∫ x, sK x a * sK x b ∂μ) := by
  wlog l : a < b generalizing a b
  --> this : ∀ {a b : ℝ}, 0 < a → 0 < b → b ≠ a → a < b → HasSum (fun n => 2 / (2 * ↑n + 1) * (rexp (-(2 * ↑n + 1) * |a - b|) - rexp (-(2 * ↑n + 1) * (a + b)))) (∫ (x : ℝ), sK x a * sK x b ∂μ)
  --> l : ¬a < b
  · simpa only [abs_sub_comm b, add_comm b, mul_comm (sK _ b)] using
      this hb ha h.symm (lt_of_le_of_ne (not_lt.1 l) h)
  --> l : a < b
  have u : ∀ t, 0 < t → HasSum (fun n : ℕ => 2 / (2 * n + 1 : ℝ) * exp (-(2 * n + 1) * t))
      (log (cosh (t / 2) / sinh (t / 2))) := by
    intro t ht
    --> t : ℝ;  ht : 0 < t
    have e1 : exp (-t) < 1 := exp_lt_one_iff.2 (by linarith)
    have e2 := sub_pos.2 e1
    --> e2 : 0 < 1 - rexp (-t)
    convert hasSum_log_sub_log_of_abs_lt_one (x := exp (-t)) (by rwa [abs_exp]) using 1
    --> ⊢ … = fun k => 2 * (1 / (2 * ↑k + 1)) * rexp (-t) ^ (2 * k + 1)
    · ext n; rw [← exp_nat_mul]; push_cast; /-> n : ℕ  ⊢ 2 / (2 * ↑n + 1) * rexp (-(2 * ↑n + 1) * t) = 2 * (1 / (2 * ↑n + 1)) * rexp ((2 * ↑n + 1) * -t) -/ ring_nf
    --> ⊢ log (cosh (t / 2) / sinh (t / 2)) = log (1 + rexp (-t)) - log (1 - rexp (-t))
    · rw [← log_div (by positivity) e2.ne']
      --> ⊢ log (cosh (t / 2) / sinh (t / 2)) = log ((1 + rexp (-t)) / (1 - rexp (-t)))
      congr 1
      --> ⊢ cosh (t / 2) / sinh (t / 2) = (1 + rexp (-t)) / (1 - rexp (-t))
      rw [div_eq_div_iff (sinh_pos_iff.2 (by positivity)).ne' e2.ne', cosh_eq, sinh_eq,
        show exp (-(t / 2)) = exp (t / 2) * exp (-t) by rw [← exp_add]; /-> ⊢ rexp (-(t / 2)) = rexp (t / 2 + -t) -/ ring_nf]
      --> ⊢ (rexp (t / 2) + rexp (t / 2) * rexp (-t)) / 2 * (1 - rexp (-t)) = (1 + rexp (-t)) * ((rexp (t / 2) - rexp (t / 2) * rexp (-t)) / 2)
      ring
  simp only [mul_sub, sK]
  --> ⊢ HasSum (fun n => 2 / (2 * ↑n + 1) * rexp (-(2 * ↑n + 1) * |a - b|) - 2 / (2 * ↑n + 1) * rexp (-(2 * ↑n + 1) * (a + b))) (∫ (x : ℝ), 1 / √(sinh a ^ 2 - x) * (1 / √(sinh b ^ 2 - x)) ∂μ)
  rw [gram_log (sinh_pos_iff.2 ha) (sinh_lt_sinh.2 l), abs_sub_comm, abs_of_pos (sub_pos.2 l)]
  --> ⊢ HasSum (fun n => 2 / (2 * ↑n + 1) * rexp (-(2 * ↑n + 1) * (b - a)) - …) (log ((sinh b + sinh a) / (sinh b - sinh a)))
  refine (congrArg (HasSum _ ·) ?_).mpr ((u _ (sub_pos.2 l)).sub (u _ (add_pos ha hb)))
  --> ⊢ log … = log (cosh ((b - a) / 2) / sinh ((b - a) / 2)) - log (cosh ((a + b) / 2) / sinh ((a + b) / 2))
  have p := sinh_pos_iff.2 (half_pos (sub_pos.2 l)); have q := sinh_pos_iff.2 (half_pos (add_pos ha hb))
  --> p : 0 < sinh ((b - a) / 2);  q : 0 < sinh ((a + b) / 2)
  rw [← log_div (by positivity) (by positivity)]
  --> ⊢ … = log (cosh ((b - a) / 2) / sinh ((b - a) / 2) / …)
  congr 1
  --> ⊢ (sinh b + sinh a) / (sinh b - sinh a) = … / …
  have e1 := sinh_add ((a + b) / 2) ((b - a) / 2); have e2 := sinh_sub ((a + b) / 2) ((b - a) / 2)
  --> e1 : sinh ((a + b) / 2 + (b - a) / 2) = sinh ((a + b) / 2) * cosh ((b - a) / 2) + cosh ((a + b) / 2) * sinh ((b - a) / 2)
  --> e2 : sinh ((a + b) / 2 - (b - a) / 2) = sinh ((a + b) / 2) * cosh ((b - a) / 2) - cosh ((a + b) / 2) * sinh ((b - a) / 2)
  rw [show (a + b) / 2 + (b - a) / 2 = b by ring] at e1
  --> e1 : sinh b = sinh ((a + b) / 2) * cosh ((b - a) / 2) + cosh ((a + b) / 2) * sinh ((b - a) / 2)
  rw [show (a + b) / 2 - (b - a) / 2 = a by ring] at e2
  --> e2 : sinh a = sinh ((a + b) / 2) * cosh ((b - a) / 2) - cosh ((a + b) / 2) * sinh ((b - a) / 2)
  rw [div_eq_iff (sub_pos.2 (sinh_lt_sinh.2 l)).ne', e1, e2]
  --> ⊢ sinh ((a + b) / 2) * cosh ((b - a) / 2) + cosh ((a + b) / 2) * sinh ((b - a) / 2) + (sinh ((a + b) / 2) * cosh ((b - a) / 2) - cosh ((a + b) / 2) * sinh ((b - a) / 2)) = … * (sinh ((a + b) / 2) * cosh ((b - a) / 2) + cosh ((a + b) / 2) * sinh ((b - a) / 2) - (sinh ((a + b) / 2) * cosh ((b - a) / 2) - cosh ((a + b) / 2) * sinh ((b - a) / 2)))
  field_simp; /-> ⊢ … * (… + …) = sinh ((a + b) / 2) * cosh ((b - a) / 2) * (sinh ((a + b) / 2) * cosh ((b - a) / 2) + cosh ((a + b) / 2) * sinh ((b - a) / 2) - (sinh ((a + b) / 2) * cosh ((b - a) / 2) - cosh ((a + b) / 2) * sinh ((b - a) / 2))) -/ ring

lemma log_ident {x b : ℝ} (hx : 0 < x) (hb : 0 < b) :
    ∫ a, sK x a * vK a b ∂μ = (2 * log (cosh b) - log (1 + x)) * sK x b := by
  obtain ⟨c, hc, e⟩ := exists_sinh hx
  --> c : ℝ;  hc : 0 < c;  e : x = sinh c ^ 2
  have z : ∀ a, 0 < a → a ∉ Ioo c b → sK x a * vK a b = 0 := fun a p q => by
    --> a : ℝ;  p : 0 < a;  q : a ∉ Ioo c b  ⊢ sK x a * vK a b = 0
    by_cases h : a < b
    --> h : a < b
    · rw [sK_zero (e ▸ sinh_sq_le p (not_lt.1 fun d => q ⟨d, h⟩)), zero_mul]
    --> h : ¬a < b
    · simp [vK, h]
  rcases le_or_gt b c with l | l
  --> l : b ≤ c
  · rw [sK_zero (b := b) (e ▸ sinh_sq_le hb l), mul_zero]
    --> ⊢ ∫ (a : ℝ), sK x a * vK a b ∂μ = 0
    exact integral_eq_zero_of_ae (ae_pos.mono fun a p => z a p fun q => by linarith [q.1, q.2])
  --> l : c < b
  have d0 : 0 < sinh b ^ 2 - x := sub_pos.2 (e ▸ sinh_sq_lt hc l)
  have D0 := sqrt_pos.2 d0
  --> D0 : 0 < √(sinh b ^ 2 - x)
  have D2 := sq_sqrt d0.le
  --> D2 : √(sinh b ^ 2 - x) ^ 2 = sinh b ^ 2 - x
  refine (hasI_Ioo (fun a => 2 * sK x b * (log (1 + x + cosh b * cosh a + √(sinh b ^ 2 - x) * √(sinh a ^ 2 - x)) -
    log (cosh a + cosh b))) hc.le l.le ?_ (fun a ha => ?_)
    (fun a ha => mul_nonneg (sK_nn _ _) (vK_pos.nn a (hc.trans ha.1) b hb)) z ?_).2
  --> ⊢ ContinuousOn (fun a => 2 * sK x b * (log (1 + x + cosh b * cosh a + √(sinh b ^ 2 - x) * √(sinh a ^ 2 - x)) - log (cosh a + cosh b))) (Icc c b)
  · exact Continuous.continuousOn (by fun_prop (disch := intro a; positivity))
  --> a : ℝ;  ha : a ∈ Ioo c b
  --> ⊢ HasDerivAt (fun a => 2 * sK x b * (log (1 + x + cosh b * cosh a + √(sinh b ^ 2 - x) * √(sinh a ^ 2 - x)) - log (cosh a + cosh b))) (sK x a * vK a b) a
  · have t0 : 0 < sinh a ^ 2 - x := sub_pos.2 (e ▸ sinh_sq_lt hc ha.1)
    have T0 := sqrt_pos.2 t0
    --> T0 : 0 < √(sinh a ^ 2 - x)
    have T2 := sq_sqrt t0.le
    --> T2 : √(sinh a ^ 2 - x) ^ 2 = sinh a ^ 2 - x
    refine (((((((hasDerivAt_cosh a).const_mul _).const_add _).fun_add
      ((((sinh_sq_deriv a).sub_const x).sqrt t0.ne').const_mul _)).log (by positivity)).fun_sub
      (((hasDerivAt_cosh a).add_const _).log (by positivity))).const_mul _).congr_deriv ?_
    --> ⊢ 2 * sK x b * ((cosh b * sinh a + √(sinh b ^ 2 - x) * (2 * sinh a * cosh a / (2 * √(sinh a ^ 2 - x)))) / … - sinh a / (cosh a + cosh b)) = sK x a * vK a b
    simp only [sK, vK, if_pos ha.2]
    --> ⊢ 2 * (1 / √(sinh b ^ 2 - x)) * … = 1 / √(sinh a ^ 2 - x) * (2 * sinh a / (cosh a + cosh b))
    generalize √(sinh b ^ 2 - x) = D at *
    --> D : ℝ;  D0 : 0 < D;  D2 : D ^ 2 = sinh b ^ 2 - x
    --> ⊢ 2 * (1 / D) * ((cosh b * sinh a + D * …) / (1 + x + cosh b * cosh a + D * √(sinh a ^ 2 - x)) - sinh a / (cosh a + cosh b)) = …
    generalize √(sinh a ^ 2 - x) = T at *
    --> T : ℝ;  T0 : 0 < T;  T2 : T ^ 2 = sinh a ^ 2 - x
    --> ⊢ 2 * (1 / D) * ((cosh b * sinh a + D * (2 * sinh a * cosh a / (2 * T))) / (1 + x + cosh b * cosh a + D * T) - sinh a / (cosh a + cosh b)) = 1 / T * (2 * sinh a / (cosh a + cosh b))
    rw [sinh_sq] at D2 T2
    --> D2 : D ^ 2 = cosh b ^ 2 - 1 - x;  T2 : T ^ 2 = cosh a ^ 2 - 1 - x
    have := sinh_pos_iff.2 (hc.trans ha.1)
    --> this : 0 < sinh a
    field_simp
    --> ⊢ (cosh b * T + D * cosh a) * (cosh a + cosh b) - T * (1 + x + cosh b * cosh a + D * T) = D * (1 + x + cosh b * cosh a + D * T)
    linear_combination (cosh a * (cosh a + cosh b) - T * 1) * D2 * 0 + (-T) * D2 + (-D) * T2
  --> ⊢ 2 * sK x b * (log (1 + x + cosh b * cosh b + √(sinh b ^ 2 - x) * √(sinh b ^ 2 - x)) - log (cosh b + cosh b)) - 2 * sK x b * (log (1 + x + cosh b * cosh c + √(sinh b ^ 2 - x) * √(sinh c ^ 2 - x)) - log (cosh c + cosh b)) = …
  · rw [mul_self_sqrt d0.le, show 1 + x + cosh b * cosh b + (sinh b ^ 2 - x) = cosh b * (cosh b + cosh b) by
      rw [sinh_sq]; ring, ← e, sub_self, sqrt_zero, show 1 + x = cosh c ^ 2 by rw [e, cosh_sq'],
      show cosh c ^ 2 + cosh b * cosh c + √(sinh b ^ 2 - x) * 0 = cosh c * (cosh c + cosh b) by ring,
      log_mul (by positivity) (by positivity), log_mul (by positivity) (by positivity), log_pow]
    --> ⊢ 2 * sK x b * (log (cosh b) + log (cosh b + cosh b) - log (cosh b + cosh b)) - 2 * sK x b * (log (cosh c) + log (cosh c + cosh b) - log (cosh c + cosh b)) = (2 * log (cosh b) - ↑2 * log (cosh c)) * sK x b
    push_cast; /-> ⊢ … = (2 * log (cosh b) - 2 * log (cosh c)) * sK x b -/ ring

lemma subst_Ioi {g g' f : ℝ → ℝ} {c : ℝ} (hd : ∀ a, c ≤ a → HasDerivAt g (g' a) a ∧ g' a < 0 ∧ 0 < g a)
    (hl : Tendsto g atTop (𝓝 0)) : ∫ y in Ioo 0 (g c), f y = ∫ a in Ioi c, -g' a * f (g a) := by
  have co : ContinuousOn g (Ici c) := fun a ha => (hd a ha).1.continuousAt.continuousWithinAt
  have an : StrictAntiOn g (Ici c) := strictAntiOn_of_deriv_neg (convex_Ici c) co fun a ha => by
    --> a : ℝ;  ha : a ∈ interior (Ici c)  ⊢ deriv g a < 0
    have := hd a (interior_subset ha : a ∈ Ici c); rw [this.1.deriv]; /-> this : HasDerivAt g (g' a) a ∧ g' a < 0 ∧ 0 < g a  ⊢ g' a < 0 -/ exact this.2.1
  have im : g '' Ioi c = Ioo 0 (g c) := by
    refine subset_antisymm ?_ fun y hy => ?_
    --> ⊢ g '' Ioi c ⊆ Ioo 0 (g c)
    · rintro _ ⟨a, ha, rfl⟩; /-> a : ℝ;  ha : a ∈ Ioi c  ⊢ g a ∈ Ioo 0 (g c) -/ exact ⟨(hd a (le_of_lt ha)).2.2, an self_mem_Ici (mem_Ici.2 (le_of_lt ha)) ha⟩
    --> y : ℝ;  hy : y ∈ Ioo 0 (g c)  ⊢ y ∈ g '' Ioi c
    · obtain ⟨b, b1, b2⟩ := ((hl.eventually (gt_mem_nhds hy.1)).and (eventually_ge_atTop c)).exists
      --> b : ℝ;  b1 : g b < y;  b2 : c ≤ b
      obtain ⟨a, ha, e⟩ := intermediate_value_Ioo' b2 (co.mono Icc_subset_Ici_self) ⟨b1, hy.2⟩
      --> a : ℝ;  ha : a ∈ Ioo c b;  e : g a = y
      exact ⟨a, ha.1, e⟩
  rw [← im, integral_image_eq_integral_abs_deriv_smul measurableSet_Ioi
    (fun a ha => (hd a (le_of_lt ha)).1.hasDerivWithinAt) (an.injOn.mono Ioi_subset_Ici_self)]
  --> ⊢ ∫ (x : ℝ) in Ioi c, |g' x| • f (g x) = ∫ (a : ℝ) in Ioi c, -g' a * f (g a)
  exact setIntegral_congr_fun measurableSet_Ioi fun a ha => by
    --> a : ℝ;  ha : a ∈ Ioi c  ⊢ |g' a| • f (g a) = -g' a * f (g a)
    rw [abs_of_neg (hd a (le_of_lt ha)).2.1, smul_eq_mul]

/-- The slope of the tangent from `(A, Y)` to the conic `disc = 0`. -/
def tang (C Y A : ℝ) : ℝ := 2 * Y * (1 + Y) / (1 - C + Y + (1 + 2 * Y) * A + √(disc C A Y))

lemma tang_facts {C Y A x : ℝ} (h : OK C) (hY : 0 < Y) (hx : 0 < x) (hA : x ≤ A) :
    0 < tang C Y A ∧ 0 < Y - tang C Y A * (A - x) ∧
    Y - tang C Y A * (A - x) ≤ 2 * Y * (1 - C + Y + (1 + Y) * x) / A ∧
    HasDerivAt (fun A => Y - tang C Y A * (A - x))
      (-(tang C Y A * √(disc C x (Y - tang C Y A * (A - x))) / √(disc C A Y))) A := by
  have A0 := hx.trans_le hA
  --> A0 : 0 < A
  have s0 := h.lt
  --> s0 : 0 < 1 - C
  have d0 := disc_pos h A0.le hY.le
  --> d0 : 0 < disc C A Y
  have R0 := sqrt_pos.2 d0
  --> R0 : 0 < √(disc C A Y)
  have R2 := sq_sqrt d0.le
  --> R2 : √(disc C A Y) ^ 2 = disc C A Y
  have Ru := sqrt_disc_le h A0.le hY.le
  --> Ru : √(disc C A Y) ≤ A + Y + (1 - C)
  have Rl : A - Y ≤ √(disc C A Y) := le_sqrt_of_sq_le (by
    --> ⊢ (A - Y) ^ 2 ≤ disc C A Y
    have : 0 ≤ (1 - C) * (4 * A * Y + 2 * (A + Y) + (1 - C)) := by positivity
    unfold disc; /-> ⊢ (A - Y) ^ 2 ≤ C * (A - Y) ^ 2 + (1 - C) * ((A + Y) ^ 2 + 2 * (A + Y) + (1 - C)) -/ linarith)
  have E0 : 0 < 1 - C + Y + (1 + 2 * Y) * A + √(disc C A Y) := by positivity
  have m0 : 0 < tang C Y A := by unfold tang; /-> ⊢ 0 < 2 * Y * (1 + Y) / (1 - C + Y + (1 + 2 * Y) * A + √(disc C A Y)) -/ positivity
  have mE : tang C Y A * (1 - C + Y + (1 + 2 * Y) * A + √(disc C A Y)) = 2 * Y * (1 + Y) :=
    div_mul_cancel₀ _ E0.ne'
  have dd : HasDerivAt (fun A => disc C A Y) (2 * (A + Y + 1 - C - 2 * C * Y)) A := by
    have i := hasDerivAt_id' A
    --> i : HasDerivAt (fun x => x) 1 A
    exact ((((i.sub_const Y).fun_pow 2).const_mul C).fun_add (((((i.add_const Y).fun_pow 2).fun_add
      ((i.add_const Y).const_mul 2)).add_const (1 - C)).const_mul (1 - C))).congr_deriv (by simp; /-> ⊢ C * (2 * (A - Y)) + (1 - C) * (2 * (A + Y) + 2) = 2 * (A + Y + 1 - C - 2 * C * Y) -/ ring)
  have dm : HasDerivAt (tang C Y) (-(tang C Y A ^ 2 / (2 * Y * (1 + Y)) *
      (1 + 2 * Y + (A + Y + 1 - C - 2 * C * Y) / √(disc C A Y)))) A := by
    refine ((hasDerivAt_const A (2 * Y * (1 + Y))).fun_div ((((hasDerivAt_id' A).const_mul (1 + 2 * Y)).const_add
      (1 - C + Y)).fun_add (dd.sqrt d0.ne')) E0.ne').congr_deriv ?_
    --> ⊢ (0 * (1 - C + Y + (1 + 2 * Y) * A + √(disc C A Y)) - 2 * Y * (1 + Y) * ((1 + 2 * Y) * 1 + 2 * (A + Y + 1 - C - 2 * C * Y) / (2 * √(disc C A Y)))) / (1 - C + Y + (1 + 2 * Y) * A + √(disc C A Y)) ^ 2 = -…
    unfold tang
    --> ⊢ … = -((2 * Y * (1 + Y) / (1 - C + Y + (1 + 2 * Y) * A + √(disc C A Y))) ^ 2 / (2 * Y * (1 + Y)) * …)
    generalize 1 - C + Y + (1 + 2 * Y) * A + √(disc C A Y) = E at *
    --> E : ℝ;  E0 : 0 < E;  mE : tang C Y A * E = 2 * Y * (1 + Y)
    --> ⊢ (0 * E - …) / E ^ 2 = -((2 * Y * (1 + Y) / E) ^ 2 / (2 * Y * (1 + Y)) * …)
    field_simp; /-> ⊢ 0 * E * √(disc C A Y) - 2 * Y * (1 + Y) * ((1 + 2 * Y) * √(disc C A Y) + (A + Y + 1 - C - 2 * Y * C)) = -(2 * Y * (1 + Y) * ((1 + 2 * Y) * √(disc C A Y) + (A + Y + 1 - C - 2 * Y * C))) -/ ring
  have dy := (dm.fun_mul ((hasDerivAt_id' A).sub_const x)).const_sub Y
  --> dy : HasDerivAt (fun x_1 => Y - tang C Y x_1 * (x_1 - x)) (-(-(tang C Y A ^ 2 / (2 * Y * (1 + Y)) * (1 + 2 * Y + (A + Y + 1 - C - 2 * C * Y) / √(disc C A Y))) * (A - x) + tang C Y A * 1)) A
  generalize √(disc C A Y) = R at *
  --> R : ℝ;  R0 : 0 < R;  R2 : R ^ 2 = disc C A Y;  Ru : R ≤ A + Y + (1 - C);  Rl : A - Y ≤ R
  --> E0 : 0 < 1 - C + Y + (1 + 2 * Y) * A + R
  --> mE : tang C Y A * (1 - C + Y + (1 + 2 * Y) * A + R) = 2 * Y * (1 + Y)
  --> dm : HasDerivAt (tang C Y) (-(tang C Y A ^ 2 / (2 * Y * (1 + Y)) * (1 + 2 * Y + (A + Y + 1 - C - 2 * C * Y) / R))) A
  --> dy : HasDerivAt … (-(-(tang C Y A ^ 2 / (2 * Y * (1 + Y)) * (1 + 2 * Y + (A + Y + 1 - C - 2 * C * Y) / R)) * (A - x) + tang C Y A * 1)) A
  --> ⊢ 0 < tang C Y A ∧ 0 < Y - tang C Y A * (A - x) ∧ … ∧ HasDerivAt (fun A => Y - tang C Y A * (A - x)) (-(… / R)) A
  generalize tang C Y A = m at *
  --> m : ℝ;  m0 : 0 < m;  mE : m * (1 - C + Y + (1 + 2 * Y) * A + R) = 2 * Y * (1 + Y)
  --> dm : HasDerivAt (tang C Y) (-(m ^ 2 / (2 * Y * (1 + Y)) * (1 + 2 * Y + (A + Y + 1 - C - 2 * C * Y) / R))) A
  --> dy : HasDerivAt … (-(-(m ^ 2 / (2 * Y * (1 + Y)) * …) * (A - x) + m * 1)) A
  --> ⊢ 0 < m ∧ 0 < Y - m * (A - x) ∧ Y - m * (A - x) ≤ … ∧ HasDerivAt (fun A => Y - tang C Y A * (A - x)) (-(m * √(disc C x (Y - m * (A - x))) / R)) A
  have y0 : 0 ≤ Y - m * A := by
    refine nonneg_of_mul_nonneg_left ?_ (show 0 < 2 * (1 + Y) by positivity)
    --> ⊢ 0 ≤ (Y - m * A) * (2 * (1 + Y))
    nlinarith [mul_pos m0 s0, mul_le_mul_of_nonneg_left Rl m0.le]
  refine ⟨m0, by nlinarith [mul_pos m0 hx], ?_, dy.congr_deriv ?_⟩
  --> ⊢ Y - m * (A - x) ≤ 2 * Y * (1 - C + Y + (1 + Y) * x) / A
  · rw [le_div_iff₀ A0]
    --> ⊢ (Y - m * (A - x)) * A ≤ 2 * Y * (1 - C + Y + (1 + Y) * x)
    refine (mul_le_mul_of_nonneg_left (show A ≤ 1 - C + Y + (1 + 2 * Y) * A + R by nlinarith [mul_pos hY A0])
      (by nlinarith [mul_pos m0 hx])).trans ?_
    --> ⊢ (Y - m * (A - x)) * (1 - C + Y + (1 + 2 * Y) * A + R) ≤ 2 * Y * (1 - C + Y + (1 + Y) * x)
    linear_combination (x - A) * mE + Y * Ru
  --> ⊢ -(-(m ^ 2 / (2 * Y * (1 + Y)) * (1 + 2 * Y + (A + Y + 1 - C - 2 * C * Y) / R)) * (A - x) + m * 1) = -…
  have e1 : 1 - C + Y + (1 + 2 * Y) * A - R = 2 * A * (1 + A) * m := by
    apply mul_right_cancel₀ E0.ne'
    --> ⊢ (1 - C + Y + (1 + 2 * Y) * A - R) * (1 - C + Y + (1 + 2 * Y) * A + R) = 2 * A * (1 + A) * m * (1 - C + Y + (1 + 2 * Y) * A + R)
    unfold disc at R2
    --> R2 : R ^ 2 = C * (A - Y) ^ 2 + (1 - C) * ((A + Y) ^ 2 + 2 * (A + Y) + (1 - C))
    linear_combination (-1) * R2 - 2 * A * (1 + A) * mE
  have eR : R = Y * (1 + Y) / m - A * (1 + A) * m := by field_simp; /-> ⊢ R * m = Y * (1 + Y) - m ^ 2 * A * (1 + A) -/ linear_combination (mE - m * e1) / 2
  have eC : C = 1 + Y + (1 + 2 * Y) * A - Y * (1 + Y) / m - A * (1 + A) * m := by
    field_simp; /-> ⊢ C * m = (1 + Y + (1 + Y * 2) * A) * m - Y * (1 + Y) - A * m ^ 2 * (1 + A) -/ linear_combination (-mE - m * e1) / 2
  have := sub_nonneg.2 hA
  --> this : 0 ≤ A - x
  have W : √(disc C x (Y - m * (A - x))) = (((Y - m * A) + (1 - C)) * (A - x) + R * x) / A := by
    rw [sqrt_eq_cases]; left
    --> ⊢ … * (((Y - m * A + (1 - C)) * (A - x) + R * x) / A) = disc C x (Y - m * (A - x)) ∧ 0 ≤ ((Y - m * A + (1 - C)) * (A - x) + R * x) / A
    refine ⟨?_, by positivity⟩
    --> ⊢ ((Y - m * A + (1 - C)) * (A - x) + R * x) / A * (((Y - m * A + (1 - C)) * (A - x) + R * x) / A) = disc C x (Y - m * (A - x))
    rw [disc, eR, eC]; field_simp; ring
  rw [W]; field_simp
  --> ⊢ -(A * (-(m * ((1 + 2 * Y) * R + (A + Y + 1 - C - 2 * Y * C)) * (A - x)) + 2 * Y * (1 + Y) * R)) = -(2 * Y * (1 + Y) * ((A - x) * (Y - m * A + (1 - C)) + R * x))
  rw [eR, eC]; field_simp; ring

lemma exch_ident {C x b : ℝ} (h : OK C) (hx : 0 < x) (hb : 0 < b) :
    ∫ y, kK C x y * sK y b ∂μ = ∫ a, sK x a * cK C a b ∂μ := by
  obtain ⟨c, hc, e⟩ := exists_sinh hx
  --> c : ℝ;  hc : 0 < c;  e : x = sinh c ^ 2
  have sb := sinh_pos_iff.2 hb
  --> sb : 0 < sinh b
  have Y0 : 0 < sinh b ^ 2 := by positivity
  have F := fun a (ha : c ≤ a) => tang_facts h Y0 hx (e ▸ sinh_sq_le hc ha)
  have S := subst_Ioi (f := fun y => kK C x y * sK y b) (c := c)
    (g := fun a => sinh b ^ 2 - tang C (sinh b ^ 2) (sinh a ^ 2) * (sinh a ^ 2 - x))
    (g' := fun a => -(tang C (sinh b ^ 2) (sinh a ^ 2) *
      √(disc C x (sinh b ^ 2 - tang C (sinh b ^ 2) (sinh a ^ 2) * (sinh a ^ 2 - x))) /
      √(disc C (sinh a ^ 2) (sinh b ^ 2))) * (2 * sinh a * cosh a))
    (fun a ha => by
      --> a : ℝ;  ha : c ≤ a  ⊢ (long)
      obtain ⟨m0, y0, -, d⟩ := F a ha
      --> m0 : 0 < tang C (sinh b ^ 2) (sinh a ^ 2)
      --> y0 : 0 < sinh b ^ 2 - tang C (sinh b ^ 2) (sinh a ^ 2) * (sinh a ^ 2 - x)
      --> d : HasDerivAt (fun A => sinh b ^ 2 - tang C (sinh b ^ 2) A * (A - x)) (-(tang C (sinh b ^ 2) (sinh a ^ 2) * √(disc C x (sinh b ^ 2 - tang C (sinh b ^ 2) (sinh a ^ 2) * (sinh a ^ 2 - x))) / √(disc C (sinh a ^ 2) (sinh b ^ 2)))) (sinh a ^ 2)
      --> ⊢ (long)
      have := sinh_pos_iff.2 (hc.trans_le ha)
      --> this : 0 < sinh a  ⊢ (long)
      have := disc_pos h hx.le y0.le; have := disc_pos h (sq_nonneg (sinh a)) Y0.le
      --> this✝ : 0 < disc C x (sinh b ^ 2 - tang C (sinh b ^ 2) (sinh a ^ 2) * (sinh a ^ 2 - x))
      --> this : 0 < disc C (sinh a ^ 2) (sinh b ^ 2)  ⊢ (long)
      have d' := d.comp a (sinh_sq_deriv a)
      --> d' : HasDerivAt ((fun A => sinh b ^ 2 - tang C (sinh b ^ 2) A * (A - x)) ∘ fun a => sinh a ^ 2) (-(tang C (sinh b ^ 2) (sinh a ^ 2) * √(disc C x (sinh b ^ 2 - tang C (sinh b ^ 2) (sinh a ^ 2) * (sinh a ^ 2 - x))) / √(disc C (sinh a ^ 2) (sinh b ^ 2))) * (2 * sinh a * cosh a)) a
      --> ⊢ (long)
      exact ⟨d', by rw [neg_mul, neg_lt_zero]; positivity, y0⟩)
    (squeeze_zero' ((eventually_ge_atTop c).mono fun a ha => (F a ha).2.1.le)
      ((eventually_ge_atTop c).mono fun a ha => (F a ha).2.2.1) (tendsto_const_nhds.div_atTop sinh_sq_lim))
  simp only [← e, sub_self, mul_zero, sub_zero] at S
  --> S : ∫ (y : ℝ) in Ioo 0 (sinh b ^ 2), kK C x y * sK y b = ∫ (a : ℝ) in Ioi c, -(-(tang C (sinh b ^ 2) (sinh a ^ 2) * √(disc C x (sinh b ^ 2 - tang C (sinh b ^ 2) (sinh a ^ 2) * (sinh a ^ 2 - x))) / √(disc C (sinh a ^ 2) (sinh b ^ 2))) * (2 * sinh a * cosh a)) * (kK C x (sinh b ^ 2 - tang C (sinh b ^ 2) (sinh a ^ 2) * (sinh a ^ 2 - x)) * sK (sinh b ^ 2 - tang C (sinh b ^ 2) (sinh a ^ 2) * (sinh a ^ 2 - x)) b)
  rw [setIntegral_eq_of_subset_of_forall_sdiff_eq_zero measurableSet_Ioi (Ioo_subset_Ioi_self (a := sinh b ^ 2))
      fun y hy => by rw [sK_zero (not_lt.1 fun d => hy.2 ⟨hy.1, d⟩), mul_zero], S,
    setIntegral_eq_of_subset_of_forall_sdiff_eq_zero (f := fun a => sK x a * cK C a b) measurableSet_Ioi (Ioi_subset_Ioi hc.le)
      fun a ha => by rw [sK_zero (e ▸ sinh_sq_le ha.1 (not_lt.1 ha.2)), zero_mul]]
  --> ⊢ ∫ (a : ℝ) in Ioi c, -(-(tang C (sinh b ^ 2) (sinh a ^ 2) * √(disc C x (sinh b ^ 2 - tang C (sinh b ^ 2) (sinh a ^ 2) * (sinh a ^ 2 - x))) / √(disc C (sinh a ^ 2) (sinh b ^ 2))) * (2 * sinh a * cosh a)) * (kK C x (sinh b ^ 2 - tang C (sinh b ^ 2) (sinh a ^ 2) * (sinh a ^ 2 - x)) * sK (sinh b ^ 2 - tang C (sinh b ^ 2) (sinh a ^ 2) * (sinh a ^ 2 - x)) b) = ∫ (x_1 : ℝ) in Ioi c, sK x x_1 * cK C x_1 b ∂volume
  refine setIntegral_congr_fun measurableSet_Ioi fun a (ha : c < a) => ?_
  --> a : ℝ;  ha : c < a  ⊢ … = sK x a * cK C a b
  obtain ⟨m0, y0, -, -⟩ := F a ha.le
  --> m0 : 0 < tang C (sinh b ^ 2) (sinh a ^ 2)
  --> y0 : 0 < sinh b ^ 2 - tang C (sinh b ^ 2) (sinh a ^ 2) * (sinh a ^ 2 - x)
  have sa := sinh_pos_iff.2 (hc.trans ha)
  --> sa : 0 < sinh a
  have W0 := sqrt_pos.2 (disc_pos h hx.le y0.le)
  --> W0 : 0 < √(disc C x (sinh b ^ 2 - tang C (sinh b ^ 2) (sinh a ^ 2) * (sinh a ^ 2 - x)))
  have t0 : 0 < √(sinh a ^ 2 - x) := sqrt_pos.2 (sub_pos.2 (e ▸ sinh_sq_lt hc ha))
  have p0 := sqrt_pos.2 (h.cosh (a + b)); have q0 := sqrt_pos.2 (h.cosh (a - b))
  --> p0 : 0 < √(cosh (a + b) ^ 2 - C);  q0 : 0 < √(cosh (a - b) ^ 2 - C)
  have p2 := sq_sqrt (h.cosh (a + b)).le; have q2 := sq_sqrt (h.cosh (a - b)).le
  --> p2 : √(cosh (a + b) ^ 2 - C) ^ 2 = cosh (a + b) ^ 2 - C
  --> q2 : √(cosh (a - b) ^ 2 - C) ^ 2 = cosh (a - b) ^ 2 - C
  simp only [kK, sK, cK, kap, sub_sub_cancel, sqrt_mul m0.le]
  --> ⊢ … * (1 / √(disc C x …) * (1 / (√(tang C (sinh b ^ 2) (sinh a ^ 2)) * √(sinh a ^ 2 - x)))) = 1 / √(sinh a ^ 2 - x) * (1 / √(cosh (a - b) ^ 2 - C) - 1 / √(cosh (a + b) ^ 2 - C))
  clear S F
  generalize √(cosh (a + b) ^ 2 - C) = p at *
  --> p : ℝ;  p0 : 0 < p;  p2 : p ^ 2 = cosh (a + b) ^ 2 - C
  --> ⊢ … = 1 / √(sinh a ^ 2 - x) * (1 / √(cosh (a - b) ^ 2 - C) - 1 / p)
  generalize √(cosh (a - b) ^ 2 - C) = q at *
  --> q : ℝ;  q0 : 0 < q;  q2 : q ^ 2 = cosh (a - b) ^ 2 - C  ⊢ … = 1 / √(sinh a ^ 2 - x) * (1 / q - 1 / p)
  generalize √(disc C x _) = W at *
  --> W : ℝ;  W0 : 0 < W
  --> ⊢ -(-(tang C (sinh b ^ 2) (sinh a ^ 2) * W / √(disc C (sinh a ^ 2) (sinh b ^ 2))) * (2 * sinh a * cosh a)) * (1 / W * …) = …
  obtain ⟨u, hu⟩ : ∃ u, u = 2 * sinh a * cosh a * (sinh b * cosh b) := ⟨_, rfl⟩
  have ca := cosh_sq a; have cb := cosh_sq b
  --> ca : cosh a ^ 2 = sinh a ^ 2 + 1;  cb : cosh b ^ 2 = sinh b ^ 2 + 1
  have p3 : p ^ 2 = 1 - C + sinh b ^ 2 + (1 + 2 * sinh b ^ 2) * sinh a ^ 2 + u := by
    rw [p2, hu, cosh_add]; /-> ⊢ (cosh a * cosh b + sinh a * sinh b) ^ 2 - C = … + 2 * sinh a * cosh a * (sinh b * cosh b) -/ linear_combination cosh b ^ 2 * ca + (sinh a ^ 2 + 1) * cb
  have q3 : q ^ 2 = 1 - C + sinh b ^ 2 + (1 + 2 * sinh b ^ 2) * sinh a ^ 2 - u := by
    rw [q2, hu, cosh_sub]; /-> ⊢ (cosh a * cosh b - sinh a * sinh b) ^ 2 - C = … - 2 * sinh a * cosh a * (sinh b * cosh b) -/ linear_combination cosh b ^ 2 * ca + (sinh a ^ 2 + 1) * cb
  have u2 : u ^ 2 = 4 * sinh a ^ 2 * (sinh a ^ 2 + 1) * sinh b ^ 2 * (sinh b ^ 2 + 1) := by
    rw [← ca, ← cb, hu]; /-> ⊢ (2 * sinh a * cosh a * (sinh b * cosh b)) ^ 2 = 4 * sinh a ^ 2 * cosh a ^ 2 * sinh b ^ 2 * cosh b ^ 2 -/ ring
  have R : √(disc C (sinh a ^ 2) (sinh b ^ 2)) = p * q := by
    rw [← sqrt_sq (mul_pos p0 q0).le, mul_pow, p3, q3, disc]; congr 1; /-> ⊢ C * (sinh a ^ 2 - sinh b ^ 2) ^ 2 + (1 - C) * ((sinh a ^ 2 + sinh b ^ 2) ^ 2 + 2 * (sinh a ^ 2 + sinh b ^ 2) + (1 - C)) = (1 - C + sinh b ^ 2 + (1 + 2 * sinh b ^ 2) * sinh a ^ 2 + u) * (1 - C + sinh b ^ 2 + (1 + 2 * sinh b ^ 2) * sinh a ^ 2 - u) -/ linear_combination u2
  have m : tang C (sinh b ^ 2) (sinh a ^ 2) = (2 * sinh b * cosh b / (p + q)) ^ 2 := by
    rw [tang, R, show 1 - C + sinh b ^ 2 + (1 + 2 * sinh b ^ 2) * sinh a ^ 2 + p * q = (p + q) ^ 2 / 2 by linarith,
      ← cosh_sq']
    --> ⊢ 2 * sinh b ^ 2 * cosh b ^ 2 / ((p + q) ^ 2 / 2) = (2 * sinh b * cosh b / (p + q)) ^ 2
    field_simp
  rw [R, m, sqrt_sq (by positivity)]
  --> ⊢ -(-((2 * sinh b * cosh b / (p + q)) ^ 2 * W / (p * q)) * (2 * sinh a * cosh a)) * (1 / W * (1 / (2 * sinh b * cosh b / (p + q) * √(sinh a ^ 2 - x)))) = …
  field_simp
  --> ⊢ 2 ^ 2 * sinh b * cosh b * sinh a * cosh a = (p + q) * (p - q)
  linarith

/-! ## The form in the plane is nonnegative exactly when the radial form is -/

def IsLog (F G : H) : Prop := ∀ᵐ x ∂μ, G x = log (1 + x) * F x

def Q (lam C : Fin 3 → ℝ) (F G : Fin 3 → H) : ℝ :=
  ∑ i, (lam i * ‖F i‖ ^ 2 + ⟪F i, G i⟫ - 2 * ⟪F i, Kop (C i) (F (i + 1))⟫)

def Nonneg (lam C : Fin 3 → ℝ) : Prop := ∀ F G : Fin 3 → H, (∀ i, IsLog (F i) (G i)) → 0 ≤ Q lam C F G

lemma IsLog.hasI {F G : H} (h : IsLog F G) (l : ℝ) :
    HasI (fun x => (l + log (1 + x)) * F x ^ 2) (l * ‖F‖ ^ 2 + ⟪F, G⟫) :=
  (((hasI_sq F).mul l).add (hasI_inner' F G)).ae (h.mono fun x e => by rw [e]; /-> ⊢ l * ↑↑F x ^ 2 + ↑↑F x * (log (1 + x) * ↑↑F x) = (l + log (1 + x)) * ↑↑F x ^ 2 -/ ring)

abbrev ang : Measure ℝ := volume.restrict (Icc (-π) π)

def pt (r θ : ℝ) : Plane := Complex.orthonormalBasisOneI.repr (r * (cos θ + sin θ * Complex.I))
def pol (ν x θ : ℝ) : Plane := pt √(2 * ν * x) θ

@[fun_prop] lemma pol_cont {X : Type} [TopologicalSpace X] {f g : X → ℝ} (ν : ℝ) (hf : Continuous f)
    (hg : Continuous g) : Continuous fun z => pol ν (f z) (g z) := by unfold pol pt; /-> ⊢ Continuous[inst✝, _] fun z => Complex.orthonormalBasisOneI.repr (↑√(2 * ν * f z) * (↑(cos (g z)) + ↑(sin (g z)) * Complex.I)) -/ fun_prop

lemma pt_inner (r s θ φ : ℝ) : ⟪pt r θ, pt s φ⟫ = r * s * cos (θ - φ) := by
  rw [pt, pt, LinearIsometryEquiv.inner_map_map, cos_sub]
  --> ⊢ ⟪↑r * (↑(cos θ) + ↑(sin θ) * Complex.I), ↑s * (↑(cos φ) + ↑(sin φ) * Complex.I)⟫ = r * s * (cos θ * cos φ + sin θ * sin φ)
  simp [-Complex.ofReal_cos, -Complex.ofReal_sin]; /-> ⊢ s * cos φ * (r * cos θ) + s * sin φ * (r * sin θ) = r * s * (cos θ * cos φ + sin θ * sin φ) -/ ring

lemma pol_norm {ν x : ℝ} (hν : 0 < ν) (hx : 0 < x) (θ : ℝ) : ‖pol ν x θ‖ ^ 2 = 2 * ν * x := by
  rw [← real_inner_self_eq_norm_sq, pol, pt_inner, sub_self, cos_zero, mul_one, mul_self_sqrt (by positivity)]

lemma pol_van {ν : ℝ} (hν : 0 < ν) {F : Plane → ℝ} (h : HasCompactSupport F) :
    ∀ᶠ x in atTop, ∀ θ, F (pol ν x θ) = 0 := by
  obtain ⟨R, -, hR⟩ := h.exists_pos_le_norm
  --> R : ℝ;  hR : ∀ (x : Plane), R ≤ ‖x‖ → F x = 0
  filter_upwards [eventually_gt_atTop 0, eventually_ge_atTop (R ^ 2 / (2 * ν))] with x a b θ
  --> x : ℝ;  a : 0 < x;  b : R ^ 2 / (2 * ν) ≤ x;  θ : ℝ
  refine hR _ (le_of_sq_le_sq ?_ (norm_nonneg _))
  --> ⊢ R ^ 2 ≤ ‖pol ν x θ‖ ^ 2
  rwa [pol_norm hν a, ← div_le_iff₀' (by positivity)]

lemma int_box {F : ℝ × ℝ → ℝ} (c : Continuous F) (v : ∀ᶠ x in atTop, ∀ θ, F (x, θ) = 0) :
    Integrable F (μ.prod ang) := by
  obtain ⟨R, hR⟩ := eventually_atTop.1 v
  --> R : ℝ;  hR : ∀ (b : ℝ), R ≤ b → ∀ (θ : ℝ), F (b, θ) = 0
  rw [Measure.prod_restrict]
  --> ⊢ Integrable F ((volume.prod volume).restrict (Ioi 0 ×ˢ Icc (-π) π))
  refine (c.continuousOn.integrableOn_compact ((isCompact_Icc (a := 0) (b := R)).prod
    (isCompact_Icc (a := -π) (b := π)))).of_forall_sdiff_eq_zero (measurableSet_Ioi.prod measurableSet_Icc) fun z hz => ?_
  --> z : ℝ × ℝ;  hz : z ∈ Ioi 0 ×ˢ Icc (-π) π \ Icc 0 R ×ˢ Icc (-π) π  ⊢ F z = 0
  exact hR z.1 (le_of_not_ge fun l => hz.2 ⟨⟨le_of_lt hz.1.1, l⟩, hz.1.2⟩) z.2

lemma polar {ν : ℝ} (hν : 0 < ν) {F : Plane → ℝ} (c : Continuous F) (h : HasCompactSupport F) :
    ∫ p, F p = ν * ∫ x, ∫ θ, F (pol ν x θ) ∂ang ∂μ := by
  have e : ∀ r, 0 < r → ∀ θ, pol ν (r ^ 2 / (2 * ν)) θ = pt r θ := fun r hr θ => by
    --> r : ℝ;  hr : 0 < r;  θ : ℝ  ⊢ pol ν (r ^ 2 / (2 * ν)) θ = pt r θ
    rw [pol, mul_div_cancel₀ _ (by positivity), sqrt_sq hr.le]
  have e1 : ∫ p, F p = ∫ z, z.1 * F (pt z.1 z.2) ∂μ.prod ang := by
    rw [← Complex.orthonormalBasisOneI.repr.measurePreserving.integral_comp
      Complex.orthonormalBasisOneI.repr.toHomeomorph.measurableEmbedding, ← Complex.integral_comp_polarCoord_symm,
      polarCoord_target, Measure.volume_eq_prod, ← Measure.prod_restrict, restrict_Ioo_eq_restrict_Icc]
    --> ⊢ ∫ (p : ℝ × ℝ), p.1 • F (Complex.orthonormalBasisOneI.repr (↑Complex.polarCoord.symm p)) ∂(volume.restrict (Ioi 0)).prod (volume.restrict (Icc (-π) π)) = …
    simp only [Complex.polarCoord_symm_apply, pt, smul_eq_mul]
  have im : (fun r : ℝ => r ^ 2 / (2 * ν)) '' Ioi 0 = Ioi 0 := by
    refine subset_antisymm ?_ fun x (hx : 0 < x) => ⟨√(2 * ν * x), mem_Ioi.2 (by positivity), ?_⟩
    --> ⊢ (fun r => r ^ 2 / (2 * ν)) '' Ioi 0 ⊆ Ioi 0
    · rintro _ ⟨r, hr : 0 < r, rfl⟩; /-> r : ℝ;  hr : 0 < r  ⊢ (fun r => r ^ 2 / (2 * ν)) r ∈ Ioi 0 -/ exact mem_Ioi.2 (by positivity)
    --> x : ℝ;  hx : 0 < x  ⊢ (fun r => r ^ 2 / (2 * ν)) √(2 * ν * x) = x
    · dsimp only; rw [sq_sqrt (by positivity)]; /-> ⊢ 2 * ν * x / (2 * ν) = x -/ field_simp
  have e2 := integral_image_eq_integral_abs_deriv_smul (s := Ioi 0) measurableSet_Ioi
    (fun r _ => ((hasDerivAt_pow 2 r).div_const (2 * ν)).hasDerivWithinAt)
    (fun r (hr : 0 < r) s (hs : 0 < s) e => (sq_eq_sq₀ hr.le hs.le).1 ((div_left_inj' (by positivity)).1 e))
    fun x => ∫ θ, F (pol ν x θ) ∂ang
  --> e2 : ∫ (x : ℝ) in (fun x => x ^ 2 / (2 * ν)) '' Ioi 0, ∫ (θ : ℝ), F (pol ν x θ) ∂ang = ∫ (x : ℝ) in Ioi 0, |↑2 * x ^ (2 - 1) / (2 * ν)| • ∫ (θ : ℝ), F (pol ν (x ^ 2 / (2 * ν)) θ) ∂ang
  rw [im] at e2
  --> e2 : ∫ (x : ℝ) in Ioi 0, ∫ (θ : ℝ), F (pol ν x θ) ∂ang = …
  rw [e1, e2, integral_prod, ← integral_const_mul]
  --> ⊢ ∫ (x : ℝ), ∫ (y : ℝ), (x, y).1 * F (pt (x, y).1 (x, y).2) ∂ang ∂μ = ∫ (a : ℝ) in Ioi 0, ν * |↑2 * a ^ (2 - 1) / (2 * ν)| • ∫ (θ : ℝ), F (pol ν (a ^ 2 / (2 * ν)) θ) ∂ang
  · refine integral_congr_ae (ae_pos.mono fun r hr => ?_)
    --> r : ℝ;  hr : 0 < r  ⊢ (fun x => …) r = (fun a => …) r
    simp only [e r hr, integral_const_mul, smul_eq_mul]
    --> ⊢ r * ∫ (a : ℝ), F (pt r a) ∂ang = ν * (|↑2 * r ^ (2 - 1) / (2 * ν)| * ∫ (a : ℝ), F (pt r a) ∂ang)
    rw [abs_of_pos (by positivity)]; norm_num; /-> ⊢ r * ∫ (a : ℝ), F (pt r a) ∂ang = ν * (2 * r / (2 * ν) * ∫ (a : ℝ), F (pt r a) ∂ang) -/ field_simp
  --> ⊢ Integrable (fun z => z.1 * F (pt z.1 z.2)) (μ.prod ang)
  · refine int_box (by unfold pt; fun_prop) ?_
    --> ⊢ ∀ᶠ (x : ℝ) in atTop, ∀ (θ : ℝ), (x, θ).1 * F (pt (x, θ).1 (x, θ).2) = 0
    filter_upwards [((tendsto_pow_atTop two_ne_zero).atTop_div_const (show 0 < 2 * ν by positivity)).eventually
      (pol_van hν h), eventually_gt_atTop 0] with r a b θ
    --> r : ℝ;  a : ∀ (θ : ℝ), F (pol ν (r ^ 2 / (2 * ν)) θ) = 0;  b : 0 < r;  θ : ℝ  ⊢ r * F (pt r θ) = 0
    rw [← e r b, a, mul_zero]

lemma ang_cont {X : Type} [MetricSpace X] [LocallyCompactSpace X] {f : X → ℝ → ℝ}
    (h : Continuous fun z : X × ℝ => f z.1 z.2) : Continuous fun x => ∫ θ, f x θ ∂ang :=
  continuous_parametric_integral_of_continuous h isCompact_Icc

lemma polar2 {ν ν' : ℝ} (hν : 0 < ν) (hν' : 0 < ν') {ξ η : Plane → ℝ} {G : Plane × Plane → ℝ} (hG : Continuous G)
    (c : Continuous ξ) (h : HasCompactSupport ξ) (c' : Continuous η) (h' : HasCompactSupport η) :
    ∫ p, ∫ q, ξ p * G (p, q) * η q = ν * ν' * ∫ x, ∫ y, ∫ θ, ∫ φ,
      ξ (pol ν x θ) * G (pol ν x θ, pol ν' y φ) * η (pol ν' y φ) ∂ang ∂ang ∂μ ∂μ := by
  rw [polar hν, mul_assoc, ← integral_const_mul ν']
  --> ⊢ ν * ∫ (x : ℝ), ∫ (θ : ℝ), ∫ (q : Plane), ξ (pol ν x θ) * G (pol ν x θ, q) * η q ∂ang ∂μ = ν * ∫ (a : ℝ), ν' * ∫ (y : ℝ), ∫ (θ : ℝ), ∫ (φ : ℝ), ξ (pol ν a θ) * G (pol ν a θ, pol ν' y φ) * η (pol ν' y φ) ∂ang ∂ang ∂μ ∂μ
  · congr 2; ext x
    --> x : ℝ
    --> ⊢ … = ν' * ∫ (y : ℝ), ∫ (θ : ℝ), ∫ (φ : ℝ), ξ (pol ν x θ) * G (pol ν x θ, pol ν' y φ) * η (pol ν' y φ) ∂ang ∂ang ∂μ
    have : ∀ p, ∫ q, ξ p * G (p, q) * η q = _ := fun p => polar hν' (by fun_prop) h'.mul_left
    --> this : ∀ (p : Plane), ∫ (q : Plane), ξ p * G (p, q) * η q = ν' * ∫ (x : ℝ), ∫ (θ : ℝ), ξ p * G (p, pol ν' x θ) * η (pol ν' x θ) ∂ang ∂μ
    simp only [this, integral_const_mul]
    --> ⊢ ν' * ∫ (a : ℝ), ∫ (x_1 : ℝ), ∫ (θ : ℝ), ξ (pol ν x a) * G (pol ν x a, pol ν' x_1 θ) * η (pol ν' x_1 θ) ∂ang ∂μ ∂ang = …
    congr 1
    --> ⊢ ∫ (a : ℝ), ∫ (x_1 : ℝ), ∫ (θ : ℝ), ξ (pol ν x a) * G (pol ν x a, pol ν' x_1 θ) * η (pol ν' x_1 θ) ∂ang ∂μ ∂ang = ∫ (y : ℝ), ∫ (θ : ℝ), ∫ (φ : ℝ), ξ (pol ν x θ) * G (pol ν x θ, pol ν' y φ) * η (pol ν' y φ) ∂ang ∂ang ∂μ
    refine (integral_integral_swap (int_box (ang_cont (by fun_prop)) ?_)).symm
    --> ⊢ ∀ᶠ (x_1 : ℝ) in atTop, ∀ (θ : ℝ), Function.uncurry (fun x_2 a => ∫ (θ : ℝ), ξ (pol ν x a) * G (pol ν x a, pol ν' x_2 θ) * η (pol ν' x_2 θ) ∂ang) (x_1, θ) = 0
    exact (pol_van hν' h').mono fun y hy θ => by simp [hy]
  --> ⊢ Continuous fun p => ∫ (q : Plane), ξ p * G (p, q) * η q
  · exact continuousOn_univ.1 (continuousOn_integral_of_compact_support h'
      (Continuous.continuousOn (by fun_prop)) fun p q _ hq => by simp [image_eq_zero_of_notMem_tsupport hq])
  --> ⊢ HasCompactSupport fun p => ∫ (q : Plane), ξ p * G (p, q) * η q
  · exact h.mono fun p hp z => hp (by simp [z])

lemma ang_const (c : ℝ) : ∫ _, c ∂ang = 2 * π * c := by
  rw [setIntegral_const, volume_real_Icc_of_le (by linarith [pi_pos]), smul_eq_mul]; ring

lemma ang_den {a b : ℝ} (hb : 0 ≤ b) (h : b < a) (t : ℝ) : 0 < a + b * cos t := by
  nlinarith [neg_one_le_cos t]

lemma ang_int {a b : ℝ} (hb : 0 ≤ b) (h : b < a) (φ : ℝ) :
    ∫ θ, 1 / (a + b * cos (θ - φ)) ∂ang = 2 * π * (1 / √(a ^ 2 - b ^ 2)) := by
  have d : 0 < a ^ 2 - b ^ 2 := by nlinarith
  have R0 := sqrt_pos.2 d; have R2 := sq_sqrt d.le
  --> R0 : 0 < √(a ^ 2 - b ^ 2);  R2 : √(a ^ 2 - b ^ 2) ^ 2 = a ^ 2 - b ^ 2
  generalize √(a ^ 2 - b ^ 2) = R at *
  --> R : ℝ;  R0 : 0 < R;  R2 : R ^ 2 = a ^ 2 - b ^ 2
  --> ⊢ ∫ (θ : ℝ), 1 / (a + b * cos (θ - φ)) ∂ang = 2 * π * (1 / R)
  rw [integral_Icc_eq_integral_Ioc, ← intervalIntegral.integral_of_le (by linarith [pi_pos]),
    intervalIntegral.integral_comp_sub_right (fun t => 1 / (a + b * cos t)),
    intervalIntegral.integral_eq_sub_of_hasDerivAt (f := fun t => (t - 2 * arctan (b * sin t / (a + R + b * cos t))) / R)]
  --> ⊢ (π - φ - 2 * arctan (b * sin (π - φ) / (a + R + b * cos (π - φ)))) / R - (-π - φ - 2 * arctan (b * sin (-π - φ) / (a + R + b * cos (-π - φ)))) / R = 2 * π * (1 / R)
  · rw [show π - φ = -π - φ + 2 * π by ring, sin_add_two_pi, cos_add_two_pi]; /-> ⊢ (-π - φ + 2 * π - …) / R - (-π - φ - 2 * arctan (b * sin (-π - φ) / (a + R + b * cos (-π - φ)))) / R = 2 * π * (1 / R) -/ ring
  --> ⊢ ∀ x ∈ uIcc (-π - φ) (π - φ), HasDerivAt (fun t => (t - 2 * arctan (b * sin t / (a + R + b * cos t))) / R) (1 / (a + b * cos x)) x
  · intro t _
    --> t : ℝ;  a✝ : t ∈ uIcc (-π - φ) (π - φ)
    --> ⊢ HasDerivAt (fun t => (t - 2 * arctan (b * sin t / (a + R + b * cos t))) / R) (1 / (a + b * cos t)) t
    have p := ang_den hb h t
    --> p : 0 < a + b * cos t
    have q : 0 < a + R + b * cos t := by linarith
    have r : 0 < a + R := by linarith
    refine (((hasDerivAt_id' t).fun_sub ((((hasDerivAt_sin t).const_mul b).fun_div
      (((hasDerivAt_cos t).const_mul b).const_add _) q.ne').arctan.const_mul 2)).div_const R).congr_deriv ?_
    --> ⊢ (1 - 2 * (1 / (1 + (b * sin t / (a + R + b * cos t)) ^ 2) * ((b * cos t * (a + R + b * cos t) - b * sin t * (b * -sin t)) / (a + R + b * cos t) ^ 2))) / R = 1 / (a + b * cos t)
    have sc := sin_sq_add_cos_sq t
    --> sc : sin t ^ 2 + cos t ^ 2 = 1
    rw [show 1 + (b * sin t / (a + R + b * cos t)) ^ 2 = 2 * (a + R) * (a + b * cos t) / (a + R + b * cos t) ^ 2 by
      field_simp; /-> ⊢ (a + R + b * cos t) ^ 2 + b ^ 2 * sin t ^ 2 = (a + R) * 2 * (a + b * cos t) -/ linear_combination R2 + b ^ 2 * sc]
    --> ⊢ (1 - 2 * (1 / (2 * (a + R) * (a + b * cos t) / (a + R + b * cos t) ^ 2) * …)) / R = 1 / (a + b * cos t)
    field_simp
    --> ⊢ (a + R) * (a + b * cos t) - b * (cos t * (a + R + b * cos t) - -(b * sin t ^ 2)) = R * (a + R)
    linear_combination -R2 - b ^ 2 * sc
  --> ⊢ IntervalIntegrable (fun x => 1 / (a + b * cos x)) volume (-π - φ) (π - φ)
  · exact (continuous_const.div (by fun_prop) fun t => (ang_den hb h t).ne').intervalIntegrable _ _

def rms (A : ℝ → ℝ) : ℝ := √((∫ θ, A θ ^ 2 ∂ang) / (2 * π))

lemma rms_sq (A : ℝ → ℝ) : ∫ θ, A θ ^ 2 ∂ang = 2 * π * rms A ^ 2 := by
  rw [rms, sq_sqrt (by positivity)]; /-> ⊢ ∫ (θ : ℝ), A θ ^ 2 ∂ang = 2 * π * ((∫ (θ : ℝ), A θ ^ 2 ∂ang) / (2 * π)) -/ field_simp

lemma ang_le {a b : ℝ} (hb : 0 ≤ b) (h : b < a) {A B : ℝ → ℝ} (hA : Continuous A) (hB : Continuous B) :
    ∫ θ, ∫ φ, A θ * (1 / (a + b * cos (φ - θ))) * B φ ∂ang ∂ang ≤
      (2 * π) ^ 2 * (rms A * (1 / √(a ^ 2 - b ^ 2) * rms B)) := by
  have I : ∀ f : ℝ × ℝ → ℝ, Continuous f → Integrable f (ang.prod ang) := fun f c => by
    --> f : ℝ × ℝ → ℝ;  c : Continuous f  ⊢ Integrable f (ang.prod ang)
    rw [Measure.prod_restrict]; /-> ⊢ Integrable f ((volume.prod volume).restrict (Icc (-π) π ×ˢ Icc (-π) π)) -/ exact c.continuousOn.integrableOn_compact (isCompact_Icc.prod isCompact_Icc)
  obtain ⟨g, hg⟩ : ∃ g : ℝ × ℝ → ℝ, g = fun z => 1 / (a + b * cos (z.2 - z.1)) := ⟨_, rfl⟩
  have gc : Continuous g := hg ▸ continuous_const.div (by fun_prop) fun t => (ang_den hb h _).ne'
  have k0 : 0 ≤ 1 / √(a ^ 2 - b ^ 2) := by positivity
  have ai := ang_int hb h
  --> ai : ∀ (φ : ℝ), ∫ (θ : ℝ), 1 / (a + b * cos (θ - φ)) ∂ang = 2 * π * (1 / √(a ^ 2 - b ^ 2))
  generalize 1 / √(a ^ 2 - b ^ 2) = k at *
  --> k : ℝ;  k0 : 0 ≤ k;  ai : ∀ (φ : ℝ), ∫ (θ : ℝ), 1 / (a + b * cos (θ - φ)) ∂ang = 2 * π * k
  --> ⊢ ∫ (θ : ℝ), ∫ (φ : ℝ), A θ * (1 / (a + b * cos (φ - θ))) * B φ ∂ang ∂ang ≤ (2 * π) ^ 2 * (rms A * (k * rms B))
  have e1 : ∫ z, A z.1 ^ 2 * g z ∂ang.prod ang = 2 * π * rms A ^ 2 * (2 * π * k) := by
    rw [integral_prod _ (I _ (by fun_prop))]
    --> ⊢ ∫ (x : ℝ), ∫ (y : ℝ), A (x, y).1 ^ 2 * g (x, y) ∂ang ∂ang = 2 * π * rms A ^ 2 * (2 * π * k)
    simp only [hg, integral_const_mul, ai, integral_mul_const, rms_sq]
  have e2 : ∫ z, B z.2 ^ 2 * g z ∂ang.prod ang = 2 * π * rms B ^ 2 * (2 * π * k) := by
    rw [integral_prod_symm _ (I _ (by fun_prop))]
    --> ⊢ ∫ (y : ℝ), ∫ (x : ℝ), B (x, y).2 ^ 2 * g (x, y) ∂ang ∂ang = 2 * π * rms B ^ 2 * (2 * π * k)
    have : ∀ θ φ, g (θ, φ) = 1 / (a + b * cos (θ - φ)) := fun θ φ => by rw [hg, ← cos_neg, neg_sub]
    simp only [this, integral_const_mul, ai, integral_mul_const, rms_sq]
  have e3 : ∫ θ, ∫ φ, A θ * (1 / (a + b * cos (φ - θ))) * B φ ∂ang ∂ang = ∫ z, A z.1 * g z * B z.2 ∂ang.prod ang := by
    rw [integral_prod _ (I _ (by fun_prop)), hg]
  rw [e3]
  --> ⊢ ∫ (z : ℝ × ℝ), A z.1 * g z * B z.2 ∂ang.prod ang ≤ (2 * π) ^ 2 * (rms A * (k * rms B))
  have := discrim_le_zero (a := 2 * π * rms A ^ 2 * (2 * π * k)) (b := -2 * ∫ z, A z.1 * g z * B z.2 ∂ang.prod ang)
    (c := 2 * π * rms B ^ 2 * (2 * π * k)) fun t => by
      --> t : ℝ
      --> ⊢ 0 ≤ 2 * π * rms A ^ 2 * (2 * π * k) * (t * t) + (-2 * …) * t + 2 * π * rms B ^ 2 * (2 * π * k)
      have l := integral_mono (I (fun z => 2 * t * (A z.1 * g z * B z.2)) (by fun_prop))
        (I (fun z => t ^ 2 * (A z.1 ^ 2 * g z) + B z.2 ^ 2 * g z) (by fun_prop)) fun z => by
          --> z : ℝ × ℝ  ⊢ 2 * t * (A z.1 * g z * B z.2) ≤ t ^ 2 * (A z.1 ^ 2 * g z) + B z.2 ^ 2 * g z
          have : 0 ≤ g z := hg ▸ (one_div_pos.2 (ang_den hb h _)).le
          dsimp only; linarith [mul_nonneg this (sq_nonneg (t * A z.1 - B z.2))]
      --> l : ∫ (x : ℝ × ℝ), 2 * t * (A x.1 * g x * B x.2) ∂ang.prod ang ≤ ∫ (x : ℝ × ℝ), t ^ 2 * (A x.1 ^ 2 * g x) + B x.2 ^ 2 * g x ∂ang.prod ang
      rw [integral_add (I _ (by fun_prop)) (I _ (by fun_prop)), integral_const_mul, integral_const_mul, e1, e2] at l
      --> l : 2 * t * ∫ (a : ℝ × ℝ), A a.1 * g a * B a.2 ∂ang.prod ang ≤ t ^ 2 * (2 * π * rms A ^ 2 * (2 * π * k)) + 2 * π * rms B ^ 2 * (2 * π * k)
      linarith
  --> this : discrim (2 * π * rms A ^ 2 * (2 * π * k)) (-2 * ∫ (z : ℝ × ℝ), A z.1 * g z * B z.2 ∂ang.prod ang) (2 * π * rms B ^ 2 * (2 * π * k)) ≤ 0
  refine le_of_sq_le_sq ?_ (by unfold rms; /-> ⊢ 0 ≤ (2 * π) ^ 2 * (√((∫ (θ : ℝ), A θ ^ 2 ∂ang) / (2 * π)) * (k * √((∫ (θ : ℝ), B θ ^ 2 ∂ang) / (2 * π)))) -/ positivity)
  --> ⊢ (∫ (z : ℝ × ℝ), A z.1 * g z * B z.2 ∂ang.prod ang) ^ 2 ≤ ((2 * π) ^ 2 * (rms A * (k * rms B))) ^ 2
  unfold discrim at this; /-> this : … ^ 2 - 4 * (2 * π * rms A ^ 2 * (2 * π * k)) * (2 * π * rms B ^ 2 * (2 * π * k)) ≤ 0 -/ linarith

structure Nice (f : ℝ → ℝ) : Prop where
  cont : Continuous f
  van : ∀ᶠ x in atTop, f x = 0

lemma Nice.mem {f} (h : Nice f) : MemLp f 2 μ := by
  obtain ⟨R, hR⟩ := eventually_atTop.1 h.van
  --> R : ℝ;  hR : ∀ (b : ℝ), R ≤ b → f b = 0
  refine (memLp_two_iff_integrable_sq h.cont.aestronglyMeasurable).2 ?_
  --> ⊢ Integrable (fun x => f x ^ 2) μ
  refine ((h.cont.pow 2).integrableOn_Icc (a := 0) (b := R)).of_forall_sdiff_eq_zero measurableSet_Ioi fun x hx => ?_
  --> x : ℝ;  hx : x ∈ Ioi 0 \ Icc 0 R  ⊢ (f ^ 2) x = 0
  simp [hR x (le_of_not_ge fun l => hx.2 ⟨le_of_lt hx.1, l⟩)]

lemma lg_cont : Continuous fun x : ℝ => log (1 + |x|) := by fun_prop (disch := intro x; /-> x : ℝ  ⊢ 1 + |x| ≠ 0 -/ positivity)

lemma Nice.isLog {f} (h : Nice f) : ∃ G, IsLog (toL f) G := by
  have : Nice fun x => log (1 + |x|) * f x := ⟨lg_cont.mul h.cont, h.van.mono fun x e => by simp [e]⟩
  refine ⟨toL fun x => log (1 + |x|) * f x, ?_⟩
  --> ⊢ IsLog (toL f) (toL fun x => log (1 + |x|) * f x)
  filter_upwards [toL_ae h.mem, toL_ae this.mem, ae_pos] with x a b c
  --> x : ℝ;  a : ↑↑(toL f) x = f x;  b : ↑↑(toL fun x => log (1 + |x|) * f x) x = log (1 + |x|) * f x
  --> c : 0 < x  ⊢ ↑↑(toL fun x => log (1 + |x|) * f x) x = log (1 + x) * ↑↑(toL f) x
  rw [a, b, abs_of_pos c]

lemma IsLog.approx {F G : H} (h : IsLog F G) {ε : ℝ} (hε : 0 < ε) :
    ∃ f G', Nice f ∧ IsLog (toL f) G' ∧ ‖toL f - F‖ ≤ ε ∧ ‖G' - G‖ ≤ ε := by
  obtain ⟨g, s, b, c, m⟩ := (Lp.memLp (F + G)).exists_hasCompactSupport_eLpNorm_sub_le (by simp)
    (ENNReal.ofReal_pos.2 hε).ne'
  --> g : ℝ → ℝ;  s : HasCompactSupport g;  b : eLpNorm (↑↑(F + G) - g) 2 μ ≤ ENNReal.ofReal ε
  --> c : Continuous g;  m : MemLp g 2 μ
  have l0 : ∀ x : ℝ, 0 ≤ log (1 + |x|) := fun x => log_nonneg (by simp)
  have n : Nice fun x => g x / (1 + log (1 + |x|)) := by
    refine ⟨c.div (continuous_const.add lg_cont) fun x => by linarith [l0 x], ?_⟩
    --> ⊢ ∀ᶠ (x : ℝ) in atTop, g x / (1 + log (1 + |x|)) = 0
    obtain ⟨R, -, hR⟩ := s.exists_pos_le_norm
    --> R : ℝ;  hR : ∀ (x : ℝ), R ≤ ‖x‖ → g x = 0
    exact (eventually_ge_atTop R).mono fun x hx => by simp [hR x (hx.trans (le_abs_self x))]
  obtain ⟨G', hG⟩ := n.isLog
  --> G' : ↥H;  hG : IsLog (toL fun x => g x / (1 + log (1 + |x|))) G'
  have fe := toL_ae n.mem
  --> fe : ∀ᵐ (x : ℝ) ∂μ, ↑↑(toL fun x => g x / (1 + log (1 + |x|))) x = g x / (1 + log (1 + |x|))
  refine ⟨_, G', n, hG, ?_⟩
  --> ⊢ ‖(toL fun x => g x / (1 + log (1 + |x|))) - F‖ ≤ ε ∧ ‖G' - G‖ ≤ ε
  generalize toL _ = F' at *
  --> F' : ↥H;  hG : IsLog F' G';  fe : ∀ᵐ (x : ℝ) ∂μ, ↑↑F' x = g x / (1 + log (1 + |x|))
  --> ⊢ ‖F' - F‖ ≤ ε ∧ ‖G' - G‖ ≤ ε
  have key : ∀ Z : H, (∀ᵐ x ∂μ, ‖Z x‖ ≤ (1 + log (1 + |x|)) * ‖F' x - F x‖) → ‖Z‖ ≤ ε := fun Z hZ => by
    --> Z : ↥H;  hZ : ∀ᵐ (x : ℝ) ∂μ, ‖↑↑Z x‖ ≤ (1 + log (1 + |x|)) * ‖↑↑F' x - ↑↑F x‖  ⊢ ‖Z‖ ≤ ε
    refine ENNReal.toReal_le_of_le_ofReal hε.le ((eLpNorm_mono_ae ?_).trans b)
    --> ⊢ ∀ᵐ (x : ℝ) ∂μ, ‖↑↑Z x‖ ≤ ‖(↑↑(F + G) - g) x‖
    filter_upwards [hZ, fe, h, ae_pos, Lp.coeFn_add F G] with x a b c d e
    --> x : ℝ;  a : ‖↑↑Z x‖ ≤ (1 + log (1 + |x|)) * ‖↑↑F' x - ↑↑F x‖;  b : ↑↑F' x = g x / (1 + log (1 + |x|))
    --> c : ↑↑G x = log (1 + x) * ↑↑F x;  d : 0 < x;  e : ↑↑(F + G) x = (↑↑F + ↑↑G) x
    have := l0 x
    --> this : 0 ≤ log (1 + |x|)
    refine a.trans_eq ?_
    --> ⊢ (1 + log (1 + |x|)) * ‖↑↑F' x - ↑↑F x‖ = ‖(↑↑(F + G) - g) x‖
    rw [← Real.norm_of_nonneg (show 0 ≤ 1 + log (1 + |x|) by positivity), ← norm_mul, ← norm_neg,
      Pi.sub_apply, e, Pi.add_apply, b, c]
    --> ⊢ ‖-((1 + log (1 + |x|)) * (g x / (1 + log (1 + |x|)) - ↑↑F x))‖ = ‖↑↑F x + log (1 + x) * ↑↑F x - g x‖
    rw [abs_of_pos d] at this ⊢
    --> this : 0 ≤ log (1 + x)
    --> ⊢ ‖-((1 + log (1 + x)) * (g x / (1 + log (1 + x)) - ↑↑F x))‖ = ‖↑↑F x + log (1 + x) * ↑↑F x - g x‖
    congr 1; field_simp; /-> ⊢ -(g x - (1 + log (1 + x)) * ↑↑F x) = (1 + log (1 + x)) * ↑↑F x - g x -/ ring
  refine ⟨key _ ?_, key _ ?_⟩
  --> ⊢ ∀ᵐ (x : ℝ) ∂μ, ‖↑↑(F' - F) x‖ ≤ (1 + log (1 + |x|)) * ‖↑↑F' x - ↑↑F x‖
  · filter_upwards [Lp.coeFn_sub F' F] with x e
    --> x : ℝ;  e : ↑↑(F' - F) x = (↑↑F' - ↑↑F) x
    rw [e]; /-> ⊢ ‖(↑↑F' - ↑↑F) x‖ ≤ (1 + log (1 + |x|)) * ‖↑↑F' x - ↑↑F x‖ -/ exact le_mul_of_one_le_left (norm_nonneg _) (by linarith [l0 x])
  --> ⊢ ∀ᵐ (x : ℝ) ∂μ, ‖↑↑(G' - G) x‖ ≤ (1 + log (1 + |x|)) * ‖↑↑F' x - ↑↑F x‖
  · filter_upwards [Lp.coeFn_sub G' G, h, hG, ae_pos] with x e a b d
    --> x : ℝ;  e : ↑↑(G' - G) x = (↑↑G' - ↑↑G) x;  a : ↑↑G x = log (1 + x) * ↑↑F x
    --> b : ↑↑G' x = log (1 + x) * ↑↑F' x;  d : 0 < x
    have := l0 x
    --> this : 0 ≤ log (1 + |x|)
    rw [abs_of_pos d] at this ⊢
    --> this : 0 ≤ log (1 + x)  ⊢ ‖↑↑(G' - G) x‖ ≤ (1 + log (1 + x)) * ‖↑↑F' x - ↑↑F x‖
    rw [e, Pi.sub_apply, a, b, ← mul_sub, norm_mul, Real.norm_of_nonneg this]
    --> ⊢ log (1 + x) * ‖↑↑F' x - ↑↑F x‖ ≤ (1 + log (1 + x)) * ‖↑↑F' x - ↑↑F x‖
    gcongr; /-> ⊢ log (1 + x) ≤ 1 + log (1 + x) -/ linarith

lemma nonneg_of_nice {lam C} (h : ∀ (f : Fin 3 → ℝ → ℝ) (G : Fin 3 → H), (∀ i, Nice (f i)) →
    (∀ i, IsLog (toL (f i)) (G i)) → 0 ≤ Q lam C (fun i => toL (f i)) G) : Nonneg lam C := by
  intro F G l
  --> F G : Fin 3 → ↥H;  l : ∀ (i : Fin 3), IsLog (F i) (G i)  ⊢ 0 ≤ Q lam C F G
  choose f G' a b c d using fun (n : ℕ) i => (l i).approx (Nat.one_div_pos_of_nat (n := n))
  --> f : ℕ → Fin 3 → ℝ → ℝ;  G' : ℕ → Fin 3 → ↥H;  a : ∀ (n : ℕ) (i : Fin 3), Nice (f n i)
  --> b : ∀ (n : ℕ) (i : Fin 3), IsLog (toL (f n i)) (G' n i)
  --> c : ∀ (n : ℕ) (i : Fin 3), ‖toL (f n i) - F i‖ ≤ 1 / (↑n + 1)
  --> d : ∀ (n : ℕ) (i : Fin 3), ‖G' n i - G i‖ ≤ 1 / (↑n + 1)
  have T : ∀ (Z : ℕ → Fin 3 → H) (W : Fin 3 → H), (∀ (n : ℕ) i, ‖Z n i - W i‖ ≤ 1 / (n + 1)) → Tendsto Z atTop (𝓝 W) :=
    fun Z W e => tendsto_pi_nhds.2 fun i => tendsto_iff_norm_sub_tendsto_zero.2
      (squeeze_zero (fun _ => norm_nonneg _) (fun n => e n i) tendsto_one_div_add_atTop_nhds_zero_nat)
  have co : Continuous fun z : (Fin 3 → H) × (Fin 3 → H) => Q lam C z.1 z.2 := by unfold Q; /-> ⊢ Continuous fun z => ∑ i, (lam i * ‖z.1 i‖ ^ 2 + ⟪z.1 i, z.2 i⟫ - 2 * ⟪z.1 i, (Kop (C i)) (z.1 (i + 1))⟫) -/ fun_prop
  exact ge_of_tendsto' ((co.tendsto (F, G)).comp ((T _ _ c).prodMk_nhds (T _ _ d))) fun n => h _ _ (a n) (b n)

def epsT : Fin 3 → ℝ := ![pairBinding, 1, 1]
def CT (i : Fin 3) : ℝ := mass i * mass (i + 1) / ((mass i + mass (i + 2)) * (mass (i + 1) + mass (i + 2)))
def nuT (B : ℝ) (i : Fin 3) : ℝ := B * mass i * (mass (i + 1) + mass (i + 2)) / (mass i + mass (i + 1) + mass (i + 2))
def kaT (B : ℝ) (i : Fin 3) : ℝ := B * mass i * mass (i + 1) * mass (i + 2) / (mass i + mass (i + 1) + mass (i + 2))
def lamT (B : ℝ) (i : Fin 3) : ℝ := log (B / epsT i)

lemma mass_pos (i : Fin 3) : 0 < mass i := by fin_cases i <;> norm_num [mass, thirdMass]
lemma epsT_pos (i : Fin 3) : 0 < epsT i := by fin_cases i <;> norm_num [epsT, pairBinding]
lemma mass3 (i : Fin 3) : 0 < mass i ∧ 0 < mass (i + 1) ∧ 0 < mass (i + 2) := ⟨mass_pos _, mass_pos _, mass_pos _⟩

lemma CT_ok (i : Fin 3) : OK (CT i) := by
  obtain ⟨a, b, c⟩ := mass3 i
  --> a : 0 < mass i;  b : 0 < mass (i + 1);  c : 0 < mass (i + 2)
  refine ⟨by unfold CT; positivity, sub_pos.2 ((div_lt_one (by positivity)).2 ?_)⟩
  --> ⊢ mass i * mass (i + 1) < (mass i + mass (i + 2)) * (mass (i + 1) + mass (i + 2))
  gcongr <;> linarith

lemma nuT_pos {B : ℝ} (hB : 0 < B) (i : Fin 3) : 0 < nuT B i := by
  obtain ⟨a, b, c⟩ := mass3 i; unfold nuT; /-> a : 0 < mass i;  b : 0 < mass (i + 1);  c : 0 < mass (i + 2)  ⊢ 0 < B * mass i * (mass (i + 1) + mass (i + 2)) / (mass i + mass (i + 1) + mass (i + 2)) -/ positivity
lemma kaT_pos {B : ℝ} (hB : 0 < B) : 0 < kaT B 0 := by
  obtain ⟨a, b, c⟩ := mass3 0; unfold kaT; /-> a : 0 < mass 0;  b : 0 < mass (0 + 1);  c : 0 < mass (0 + 2)  ⊢ 0 < B * mass 0 * mass (0 + 1) * mass (0 + 2) / (mass 0 + mass (0 + 1) + mass (0 + 2)) -/ positivity
lemma kaT_eq (B : ℝ) (i : Fin 3) : kaT B 0 = kaT B i := by
  fin_cases i <;> simp [kaT] <;> ring

lemma contact_polar {B : ℝ} (hB : 0 < B) {ξ : Fin 3 → Plane → ℝ} (h : ∀ i, Continuous (ξ i) ∧ HasCompactSupport (ξ i)) :
    contactForm (-B) ξ = kaT B 0 * ∑ i,
      ((∫ x, (lamT B i + log (1 + x)) * rms (fun θ => ξ i (pol (nuT B i) x θ)) ^ 2 ∂μ) -
      2 / (2 * π) ^ 2 * ∫ x, ∫ y, ∫ θ, ∫ φ, ξ i (pol (nuT B i) x θ) *
        (1 / (x + y + (1 - CT i) + √(4 * CT i * x * y) * cos (φ - θ))) * ξ (i + 1) (pol (nuT B (i + 1)) y φ) ∂ang ∂ang ∂μ ∂μ) := by
  rw [contactForm, Finset.mul_sum]
  --> ⊢ ∑ i, ((∫ (p : Plane), pairTerm (-B) i p * ξ i p ^ 2) - 2 / (2 * π) ^ 2 * ∫ (p : Plane) (q : Plane), ξ i p * freeResolvent (-B) i p q * ξ (i + 1) q) = ∑ i, kaT B 0 * …
  refine Finset.sum_congr rfl fun i _ => ?_
  --> i : Fin 3;  x✝ : i ∈ Finset.univ  ⊢ (long)
  obtain ⟨a, b, c⟩ := mass3 i
  --> a : 0 < mass i;  b : 0 < mass (i + 1);  c : 0 < mass (i + 2)  ⊢ (long)
  have e0 := epsT_pos i
  --> e0 : 0 < epsT i  ⊢ (long)
  have n1 := nuT_pos hB i; have n2 := nuT_pos hB (i + 1)
  --> n1 : 0 < nuT B i;  n2 : 0 < nuT B (i + 1)  ⊢ (long)
  rw [kaT_eq B i, mul_sub]
  --> ⊢ … - … = kaT B i * … - kaT B i * (2 / (2 * π) ^ 2 * …)
  congr 1
  --> ⊢ ∫ (p : Plane), pairTerm (-B) i p * ξ i p ^ 2 = …
  · have := (h i).1
    --> this : Continuous (ξ i)
    rw [polar n1, ← integral_const_mul, ← integral_const_mul]
    --> ⊢ ∫ (a : ℝ), nuT B i * ∫ (θ : ℝ), pairTerm (-B) i (pol (nuT B i) a θ) * ξ i (pol (nuT B i) a θ) ^ 2 ∂ang ∂μ = ∫ (a : ℝ), kaT B i * ((lamT B i + log (1 + a)) * (rms fun θ => ξ i (pol (nuT B i) a θ)) ^ 2) ∂μ
    · refine integral_congr_ae (ae_pos.mono fun x hx => ?_)
      --> x : ℝ;  hx : 0 < x  ⊢ (fun a => …) x = (fun a => …) x
      simp only [pairTerm, pol_norm n1 hx, integral_const_mul]
      --> ⊢ nuT B i * (mass (i + 1) * mass (i + 2) / (mass (i + 1) + mass (i + 2)) / (2 * π) * log ((2 * nuT B i * x / (2 * mass i) + 2 * nuT B i * x / (2 * (mass (i + 1) + mass (i + 2))) - -B) / ![pairBinding, 1, 1] i) * ∫ (a : ℝ), ξ i (pol (nuT B i) x a) ^ 2 ∂ang) = kaT B i * ((lamT B i + log (1 + x)) * (rms fun θ => ξ i (pol (nuT B i) x θ)) ^ 2)
      rw [rms_sq, lamT, ← log_mul (by positivity) (by positivity),
        show (2 * nuT B i * x / (2 * mass i) + 2 * nuT B i * x / (2 * (mass (i + 1) + mass (i + 2))) - -B) / _ =
          B / epsT i * (1 + x) by change _ / epsT i = _; unfold nuT; field_simp; /-> ⊢ x * (mass (i + 1) + mass (i + 2) + mass i) - -(mass i + mass (i + 1) + mass (i + 2)) = (mass i + mass (i + 1) + mass (i + 2)) * (1 + x) -/ ring]
      --> ⊢ nuT B i * (… * log (B / epsT i * (1 + x)) * (2 * π * (rms fun a => ξ i (pol (nuT B i) x a)) ^ 2)) = kaT B i * (log (B / epsT i * (1 + x)) * …)
      generalize rms _ = r; generalize log _ = l
      --> r l : ℝ  ⊢ nuT B i * (… * l * (2 * π * r ^ 2)) = kaT B i * (l * r ^ 2)
      unfold nuT kaT; /-> ⊢ B * mass i * (mass (i + 1) + mass (i + 2)) / (mass i + mass (i + 1) + mass (i + 2)) * … = B * mass i * mass (i + 1) * mass (i + 2) / (mass i + mass (i + 1) + mass (i + 2)) * (l * r ^ 2) -/ field_simp
    --> ⊢ Continuous fun p => pairTerm (-B) i p * ξ i p ^ 2
    · refine Continuous.mul (continuous_const.mul (Continuous.log (by fun_prop) fun p => ?_)) (by fun_prop)
      --> p : Plane
      --> ⊢ (‖p‖ ^ 2 / (2 * mass i) + ‖p‖ ^ 2 / (2 * (mass (i + 1) + mass (i + 2))) - -B) / ![pairBinding, 1, 1] i ≠ 0
      change _ / epsT i ≠ _; rw [sub_neg_eq_add]; /-> ⊢ (‖p‖ ^ 2 / (2 * mass i) + ‖p‖ ^ 2 / (2 * (mass (i + 1) + mass (i + 2))) + B) / epsT i ≠ 0 -/ positivity
    --> ⊢ HasCompactSupport fun p => pairTerm (-B) i p * ξ i p ^ 2
    · exact (h i).2.mono fun p hp z => hp (by simp [z])
  --> ⊢ 2 / (2 * π) ^ 2 * ∫ (p : Plane) (q : Plane), ξ i p * freeResolvent (-B) i p q * ξ (i + 1) q = kaT B i * (2 / (2 * π) ^ 2 * ∫ (x : ℝ), ∫ (y : ℝ), ∫ (θ : ℝ), ∫ (φ : ℝ), ξ i (pol (nuT B i) x θ) * (1 / (x + y + (1 - CT i) + √(4 * CT i * x * y) * cos (φ - θ))) * ξ (i + 1) (pol (nuT B (i + 1)) y φ) ∂ang ∂ang ∂μ ∂μ)
  · have gc : Continuous fun z : Plane × Plane => freeResolvent (-B) i z.1 z.2 :=
      continuous_const.div (by fun_prop) fun z => by rw [sub_neg_eq_add]; /-> z : Plane × Plane  ⊢ ‖z.1‖ ^ 2 / (2 * mass i) + ‖z.2‖ ^ 2 / (2 * mass (i + 1)) + ‖z.1 + z.2‖ ^ 2 / (2 * mass (i + 2)) + B ≠ 0 -/ positivity
    rw [polar2 n1 n2 gc (h i).1 (h i).2 (h _).1 (h _).2, mul_left_comm (kaT B i)]
    --> ⊢ 2 / (2 * π) ^ 2 * (nuT B i * nuT B (i + 1) * ∫ (x : ℝ), ∫ (y : ℝ), ∫ (θ : ℝ), ∫ (φ : ℝ), ξ i (pol (nuT B i) x θ) * freeResolvent (-B) i (pol (nuT B i) x θ, pol (nuT B (i + 1)) y φ).1 (pol (nuT B i) x θ, pol (nuT B (i + 1)) y φ).2 * ξ (i + 1) (pol (nuT B (i + 1)) y φ) ∂ang ∂ang ∂μ ∂μ) = 2 / (2 * π) ^ 2 * (kaT B i * …)
    congr 1
    --> ⊢ nuT B i * nuT B (i + 1) * … = kaT B i * …
    simp only [← integral_const_mul]
    refine integral_congr_ae (ae_pos.mono fun x hx => integral_congr_ae (ae_pos.mono fun y hy => ?_))
    --> x : ℝ;  hx : 0 < x;  y : ℝ;  hy : 0 < y
    --> ⊢ (fun a => ∫ (a_1 : ℝ), ∫ (a_2 : ℝ), nuT B i * nuT B (i + 1) * (ξ i (pol (nuT B i) x a_1) * freeResolvent (-B) i (pol (nuT B i) x a_1) (pol (nuT B (i + 1)) a a_2) * ξ (i + 1) (pol (nuT B (i + 1)) a a_2)) ∂ang ∂ang) y = (fun a => ∫ (a_1 : ℝ), ∫ (a_2 : ℝ), kaT B i * (ξ i (pol (nuT B i) x a_1) * (1 / (x + a + (1 - CT i) + √(4 * CT i * x * a) * cos (a_2 - a_1))) * ξ (i + 1) (pol (nuT B (i + 1)) a a_2)) ∂ang ∂ang) y
    dsimp only; congr 1; ext θ; congr 1; ext φ
    --> θ φ : ℝ
    --> ⊢ nuT B i * nuT B (i + 1) * (ξ i (pol (nuT B i) x θ) * freeResolvent (-B) i (pol (nuT B i) x θ) (pol (nuT B (i + 1)) y φ) * ξ (i + 1) (pol (nuT B (i + 1)) y φ)) = kaT B i * (ξ i (pol (nuT B i) x θ) * (1 / (x + y + (1 - CT i) + √(4 * CT i * x * y) * cos (φ - θ))) * ξ (i + 1) (pol (nuT B (i + 1)) y φ))
    have i1 : i + 1 + 1 = i + 2 := by fin_cases i <;> rfl
    have i2 : i + 1 + 2 = i := by fin_cases i <;> rfl
    have ok := CT_ok i
    --> ok : OK (CT i)
    obtain ⟨t, t0, ht⟩ : ∃ t, 0 < t ∧ t = nuT B i * nuT B (i + 1) / kaT B i :=
      ⟨_, div_pos (mul_pos n1 n2) (kaT_eq B i ▸ kaT_pos hB), rfl⟩
    have s : √(2 * nuT B (i + 1) * y) * √(2 * nuT B i * x) = t * mass (i + 2) * √(4 * CT i * x * y) := by
      rw [← sqrt_mul (by positivity), ← sqrt_sq (mul_pos t0 c).le, ← sqrt_mul (by positivity)]
      --> ⊢ √(2 * nuT B (i + 1) * y * (2 * nuT B i * x)) = √((t * mass (i + 2)) ^ 2 * (4 * CT i * x * y))
      congr 1; simp only [ht, nuT, kaT, CT, i1, i2]; field_simp; /-> ⊢ 2 ^ 2 * (mass (i + 1) + mass (i + 2) + mass i) * (mass i + mass (i + 2)) = (mass (i + 2) + mass i) * (mass i + mass (i + 1) + mass (i + 2)) * 4 -/ ring
    have g : freeResolvent (-B) i (pol (nuT B i) x θ) (pol (nuT B (i + 1)) y φ) =
        1 / t * (1 / (x + y + (1 - CT i) + √(4 * CT i * x * y) * cos (φ - θ))) := by
      rw [freeResolvent, norm_add_sq_real, pol_norm n1 hx, pol_norm n2 hy, real_inner_comm, pol, pol, pt_inner, s,
        one_div_mul_one_div]
      --> ⊢ 1 / (2 * nuT B i * x / (2 * mass i) + 2 * nuT B (i + 1) * y / (2 * mass (i + 1)) + (2 * nuT B i * x + 2 * (t * mass (i + 2) * √(4 * CT i * x * y) * cos (φ - θ)) + 2 * nuT B (i + 1) * y) / (2 * mass (i + 2)) - -B) = 1 / (t * …)
      congr 1; generalize √(4 * CT i * x * y) = r
      --> r : ℝ
      --> ⊢ … + (2 * nuT B i * x + 2 * (t * mass (i + 2) * r * cos (φ - θ)) + 2 * nuT B (i + 1) * y) / (2 * mass (i + 2)) - -B = t * (x + y + (1 - CT i) + r * cos (φ - θ))
      simp only [ht, nuT, kaT, CT, i1, i2]; field_simp; ring
    rw [g, show nuT B i * nuT B (i + 1) = t * kaT B i by rw [ht, div_mul_cancel₀ _ (kaT_eq B i ▸ kaT_pos hB).ne']]
    --> ⊢ t * kaT B i * (ξ i (pol (nuT B i) x θ) * (1 / t * …) * ξ (i + 1) (pol (nuT B (i + 1)) y φ)) = kaT B i * (ξ i (pol (nuT B i) x θ) * (1 / (x + y + (1 - CT i) + √(4 * CT i * x * y) * cos (φ - θ))) * ξ (i + 1) (pol (nuT B (i + 1)) y φ))
    field_simp

lemma integral_le_of_nn {f g : ℝ → ℝ} {c : ℝ} (h : HasI g c) (l : ∀ᵐ x ∂μ, 0 ≤ g x ∧ f x ≤ g x) :
    0 ≤ c ∧ ∫ x, f x ∂μ ≤ c := by
  have p : 0 ≤ c := h.2 ▸ integral_nonneg_of_ae (l.mono fun _ a => a.1)
  refine ⟨p, ?_⟩
  --> ⊢ ∫ (x : ℝ), f x ∂μ ≤ c
  by_cases i : Integrable f μ
  --> i : Integrable f μ
  · exact h.2 ▸ integral_mono_ae i h.1 (l.mono fun _ a => a.2)
  --> i : ¬Integrable f μ
  · rwa [integral_undef i]

lemma ang_disc {C x y : ℝ} (h : OK C) (hx : 0 < x) (hy : 0 < y) :
    √(4 * C * x * y) < x + y + (1 - C) ∧ 1 / √((x + y + (1 - C)) ^ 2 - √(4 * C * x * y) ^ 2) = kK C x y := by
  have := h.pos; have := h.lt; have d := disc_pos h hx.le hy.le
  --> this✝ : 0 < C;  this : 0 < 1 - C;  d : 0 < disc C x y
  refine ⟨(sqrt_lt' (by positivity)).2 (by unfold disc at d; linarith), ?_⟩
  --> ⊢ 1 / √((x + y + (1 - C)) ^ 2 - √(4 * C * x * y) ^ 2) = kK C x y
  rw [sq_sqrt (by positivity), kK, disc]; congr 2; /-> ⊢ (x + y + (1 - C)) ^ 2 - 4 * C * x * y = C * (x - y) ^ 2 + (1 - C) * ((x + y) ^ 2 + 2 * (x + y) + (1 - C)) -/ ring

theorem claim_of_nonneg {B : ℝ} (hB : 0 < B) (h : Nonneg (lamT B) CT) : Claim (-B) := by
  refine ⟨by linarith, fun ξ hξ => ?_⟩
  --> ξ : Fin 3 → Plane → ℝ;  hξ : ∀ (i : Fin 3), Continuous (ξ i) ∧ HasCompactSupport (ξ i)
  --> ⊢ 0 ≤ contactForm (-B) ξ
  rw [contact_polar hB hξ]
  --> ⊢ 0 ≤ kaT B 0 * ∑ i, (∫ (x : ℝ), (lamT B i + log (1 + x)) * (rms fun θ => ξ i (pol (nuT B i) x θ)) ^ 2 ∂μ - 2 / (2 * π) ^ 2 * ∫ (x : ℝ), ∫ (y : ℝ), ∫ (θ : ℝ), ∫ (φ : ℝ), ξ i (pol (nuT B i) x θ) * (1 / (x + y + (1 - CT i) + √(4 * CT i * x * y) * cos (φ - θ))) * ξ (i + 1) (pol (nuT B (i + 1)) y φ) ∂ang ∂ang ∂μ ∂μ)
  have co := fun i => (hξ i).1
  --> co : ∀ (i : Fin 3), Continuous (ξ i)
  have n : ∀ i, Nice fun x => rms fun θ => ξ i (pol (nuT B i) x θ) := fun i =>
    ⟨((ang_cont (by have := co i; fun_prop)).div_const _).sqrt,
      (pol_van (nuT_pos hB i) (hξ i).2).mono fun x e => by simp [rms, e]⟩
  choose G hG using fun i => (n i).isLog
  --> G : Fin 3 → ↥H;  hG : ∀ (i : Fin 3), IsLog (toL fun x => rms fun θ => ξ i (pol (nuT B i) x θ)) (G i)
  refine mul_nonneg (kaT_pos hB).le ((h _ G hG).trans (Finset.sum_le_sum fun i _ => sub_le_sub ?_ ?_))
  --> i : Fin 3;  x✝ : i ∈ Finset.univ
  --> ⊢ lamT B i * ‖(fun i => toL fun x => rms fun θ => ξ i (pol (nuT B i) x θ)) i‖ ^ 2 + ⟪(fun i => toL fun x => rms fun θ => ξ i (pol (nuT B i) x θ)) i, G i⟫ ≤ …
  · exact (((hG i).hasI _).ae ((toL_ae (n i).mem).mono fun x e => by rw [e])).2.ge
  --> i : Fin 3;  x✝ : i ∈ Finset.univ
  --> ⊢ … ≤ 2 * ⟪(fun i => toL fun x => rms fun θ => ξ i (pol (nuT B i) x θ)) i, (Kop (CT i)) ((fun i => toL fun x => rms fun θ => ξ i (pol (nuT B i) x θ)) (i + 1))⟫
  · rw [div_mul_eq_mul_div, mul_div_assoc]
    --> ⊢ 2 * ((∫ (x : ℝ), … ∂μ) / (2 * π) ^ 2) ≤ …
    refine mul_le_mul_of_nonneg_left ((div_le_iff₀' (by positivity)).2 ?_) two_pos.le
    --> ⊢ ∫ (x : ℝ), … ∂μ ≤ (2 * π) ^ 2 * …
    refine (integral_le_of_nn ((hasI_inner (toL_ae (n i).mem) (ae_of_all _ fun _ => rfl)).mul _) ?_).2
    --> ⊢ ∀ᵐ (x : ℝ) ∂μ, 0 ≤ (2 * π) ^ 2 * ((rms fun θ => ξ i (pol (nuT B i) x θ)) * ↑↑((Kop (CT i)) …) x) ∧ ∫ (y : ℝ), ∫ (θ : ℝ), ∫ (φ : ℝ), ξ i (pol (nuT B i) x θ) * (1 / (x + y + (1 - CT i) + √(4 * CT i * x * y) * cos (φ - θ))) * ξ (i + 1) (pol (nuT B (i + 1)) y φ) ∂ang ∂ang ∂μ ≤ (2 * π) ^ 2 * ((rms fun θ => ξ i (pol (nuT B i) x θ)) * ↑↑((Kop (CT i)) ((fun i => toL fun x => rms fun θ => ξ i (pol (nuT B i) x θ)) (i + 1))) x)
    filter_upwards [(Kop_ker (CT_ok i)).app (toL_ae (n (i + 1)).mem), ae_pos] with x k hx
    --> x : ℝ
    --> k : HasI (fun y => kK (CT i) x y * rms fun θ => ξ (i + 1) (pol (nuT B (i + 1)) y θ)) (↑↑((Kop (CT i)) (toL fun x => rms fun θ => ξ (i + 1) (pol (nuT B (i + 1)) x θ))) x)
    --> hx : 0 < x
    --> ⊢ 0 ≤ (2 * π) ^ 2 * (… * ↑↑((Kop (CT i)) (toL fun x => rms fun θ => ξ (i + 1) (pol (nuT B (i + 1)) x θ))) x) ∧ … ≤ (2 * π) ^ 2 * (… * ↑↑((Kop (CT i)) (toL fun x => rms fun θ => ξ (i + 1) (pol (nuT B (i + 1)) x θ))) x)
    refine integral_le_of_nn ((k.mul _).mul _) (ae_pos.mono fun y hy => ⟨by unfold rms kK; positivity, ?_⟩)
    --> y : ℝ;  hy : 0 < y
    --> ⊢ … ≤ (2 * π) ^ 2 * (… * (kK (CT i) x y * rms fun θ => ξ (i + 1) (pol (nuT B (i + 1)) y θ)))
    obtain ⟨a, b⟩ := ang_disc (CT_ok i) hx hy
    --> a : √(4 * CT i * x * y) < x + y + (1 - CT i)
    --> b : 1 / √((x + y + (1 - CT i)) ^ 2 - √(4 * CT i * x * y) ^ 2) = kK (CT i) x y
    have := co i; have := co (i + 1)
    --> this✝ : Continuous (ξ i);  this : Continuous (ξ (i + 1))
    rw [← b]; /-> ⊢ … ≤ (2 * π) ^ 2 * (… * (1 / √((x + y + (1 - CT i)) ^ 2 - √(4 * CT i * x * y) ^ 2) * …)) -/ exact ang_le (sqrt_nonneg _) a (by fun_prop) (by fun_prop)

theorem nonneg_of_claim {B : ℝ} (hB : 0 < B) (h : Claim (-B)) : Nonneg (lamT B) CT := by
  refine nonneg_of_nice fun f G n hG => ?_
  --> f : Fin 3 → ℝ → ℝ;  G : Fin 3 → ↥H;  n : ∀ (i : Fin 3), Nice (f i)
  --> hG : ∀ (i : Fin 3), IsLog (toL (f i)) (G i)  ⊢ 0 ≤ Q (lamT B) CT (fun i => toL (f i)) G
  have hξ : ∀ i, (Continuous fun p : Plane => f i (‖p‖ ^ 2 / (2 * nuT B i))) ∧
      HasCompactSupport fun p : Plane => f i (‖p‖ ^ 2 / (2 * nuT B i)) := fun i => by
    --> i : Fin 3
    --> ⊢ (Continuous fun p => f i (‖p‖ ^ 2 / (2 * nuT B i))) ∧ HasCompactSupport fun p => f i (‖p‖ ^ 2 / (2 * nuT B i))
    refine ⟨(n i).cont.comp (by fun_prop), ?_⟩
    --> ⊢ HasCompactSupport fun p => f i (‖p‖ ^ 2 / (2 * nuT B i))
    rw [hasCompactSupport_iff_eventuallyEq, coclosedCompact_eq_cocompact]
    --> ⊢ (fun p => f i (‖p‖ ^ 2 / (2 * nuT B i))) =ᶠ[cocompact Plane] 0
    exact (((tendsto_pow_atTop two_ne_zero).comp tendsto_norm_cocompact_atTop).atTop_div_const
      (mul_pos two_pos (nuT_pos hB i))).eventually (n i).van
  have l := h.2 _ hξ
  --> l : 0 ≤ contactForm (-B) fun i p => f i (‖p‖ ^ 2 / (2 * nuT B i))
  rw [contact_polar hB hξ] at l
  --> l : 0 ≤ kaT B 0 * ∑ i, (∫ (x : ℝ), (lamT B i + log (1 + x)) * (rms fun θ => f i (‖pol (nuT B i) x θ‖ ^ 2 / (2 * nuT B i))) ^ 2 ∂μ - 2 / (2 * π) ^ 2 * ∫ (x : ℝ), ∫ (y : ℝ), ∫ (θ : ℝ), ∫ (φ : ℝ), f i (‖pol (nuT B i) x θ‖ ^ 2 / (2 * nuT B i)) * (1 / (x + y + (1 - CT i) + √(4 * CT i * x * y) * cos (φ - θ))) * f (i + 1) (‖pol (nuT B (i + 1)) y φ‖ ^ 2 / (2 * nuT B (i + 1))) ∂ang ∂ang ∂μ ∂μ)
  have e : ∀ i x θ, 0 < x → ‖pol (nuT B i) x θ‖ ^ 2 / (2 * nuT B i) = x := fun i x θ hx => by
    --> i : Fin 3;  x θ : ℝ;  hx : 0 < x  ⊢ ‖pol (nuT B i) x θ‖ ^ 2 / (2 * nuT B i) = x
    have := nuT_pos hB i; rw [pol_norm this hx]; /-> this : 0 < nuT B i  ⊢ 2 * nuT B i * x / (2 * nuT B i) = x -/ field_simp
  refine (nonneg_of_mul_nonneg_right l (kaT_pos hB)).trans_eq (Finset.sum_congr rfl fun i _ => ?_)
  --> i : Fin 3;  x✝ : i ∈ Finset.univ  ⊢ (long)
  congr 1
  --> ⊢ ∫ (x : ℝ), (lamT B i + log (1 + x)) * (rms fun θ => f i (‖pol (nuT B i) x θ‖ ^ 2 / (2 * nuT B i))) ^ 2 ∂μ = lamT B i * ‖(fun i => toL (f i)) i‖ ^ 2 + ⟪(fun i => toL (f i)) i, G i⟫
  · refine (((hG i).hasI _).ae ?_).2
    --> ⊢ ∀ᵐ (x : ℝ) ∂μ, (lamT B i + log (1 + x)) * ↑↑(toL (f i)) x ^ 2 = …
    filter_upwards [toL_ae (n i).mem, ae_pos] with x a hx
    --> x : ℝ;  a : ↑↑(toL (f i)) x = f i x;  hx : 0 < x
    simp only [e _ _ _ hx, a, rms, ang_const]
    --> ⊢ (lamT B i + log (1 + x)) * f i x ^ 2 = (lamT B i + log (1 + x)) * √(2 * π * f i x ^ 2 / (2 * π)) ^ 2
    rw [sq_sqrt (by positivity)]; /-> ⊢ (lamT B i + log (1 + x)) * f i x ^ 2 = (lamT B i + log (1 + x)) * (2 * π * f i x ^ 2 / (2 * π)) -/ field_simp
  --> ⊢ 2 / (2 * π) ^ 2 * ∫ (x : ℝ), ∫ (y : ℝ), ∫ (θ : ℝ), ∫ (φ : ℝ), f i (‖pol (nuT B i) x θ‖ ^ 2 / (2 * nuT B i)) * (1 / (x + y + (1 - CT i) + √(4 * CT i * x * y) * cos (φ - θ))) * f (i + 1) (‖pol (nuT B (i + 1)) y φ‖ ^ 2 / (2 * nuT B (i + 1))) ∂ang ∂ang ∂μ ∂μ = 2 * ⟪(fun i => toL (f i)) i, (Kop (CT i)) ((fun i => toL (f i)) (i + 1))⟫
  · rw [div_mul_eq_mul_div, mul_div_assoc]
    --> ⊢ 2 * ((∫ (x : ℝ), … ∂μ) / (2 * π) ^ 2) = …
    congr 1
    --> ⊢ … / (2 * π) ^ 2 = …
    rw [div_eq_iff (by positivity), mul_comm ⟪_, _⟫]
    --> ⊢ ∫ (x : ℝ), … ∂μ = (2 * π) ^ 2 * …
    refine (((hasI_inner (toL_ae (n i).mem) (ae_of_all _ fun _ => rfl)).mul _).ae ?_).2
    --> ⊢ ∀ᵐ (x : ℝ) ∂μ, (2 * π) ^ 2 * (f i x * ↑↑((Kop (CT i)) ((fun i => toL (f i)) (i + 1))) x) = …
    filter_upwards [(Kop_ker (CT_ok i)).app (toL_ae (n (i + 1)).mem), ae_pos] with x k hx
    --> x : ℝ;  k : HasI (fun y => kK (CT i) x y * f (i + 1) y) (↑↑((Kop (CT i)) (toL (f (i + 1)))) x)
    --> hx : 0 < x  ⊢ (2 * π) ^ 2 * (f i x * ↑↑((Kop (CT i)) (toL (f (i + 1)))) x) = …
    refine (((k.mul _).mul _).ae (ae_pos.mono fun y hy => ?_)).2.symm
    --> y : ℝ;  hy : 0 < y  ⊢ (2 * π) ^ 2 * (f i x * (kK (CT i) x y * f (i + 1) y)) = …
    obtain ⟨a, b⟩ := ang_disc (CT_ok i) hx hy
    --> a : √(4 * CT i * x * y) < x + y + (1 - CT i)
    --> b : 1 / √((x + y + (1 - CT i)) ^ 2 - √(4 * CT i * x * y) ^ 2) = kK (CT i) x y
    simp only [e _ _ _ hx, e _ _ _ hy, integral_mul_const, integral_const_mul, ang_int (sqrt_nonneg _) a, b, ang_const]
    --> ⊢ (2 * π) ^ 2 * (f i x * (kK (CT i) x y * f (i + 1) y)) = 2 * π * f i x * (2 * π * kK (CT i) x y) * f (i + 1) y
    ring

/-! ## The spectral gap, and Temple's inequality -/

lemma schur_pair {k p q} {A B : ℝ → ℝ} {a b : ℝ} (F G : H) (hk : Pos k) (hp : Wt p) (hq : Wt q)
    (h1 : ∀ x, 0 < x → IntLe (fun y => k x y * q y) (A x * p x))
    (h2 : ∀ y, 0 < y → IntLe (fun x => k x y * p x) (B y * q y))
    (hA : HasI (fun x => A x * F x ^ 2) a) (hB : HasI (fun x => B x * G x ^ 2) b)
    (i : Integrable (fun z : ℝ × ℝ => F z.1 * (k z.1 z.2 * G z.2)) (μ.prod μ)) :
    2 * ∫ z, F z.1 * (k z.1 z.2 * G z.2) ∂μ.prod μ ≤ a + b := by
  obtain ⟨i1, l1⟩ := schur_half F hk hp hq h1 hA
  --> i1 : Integrable (fun z => k z.1 z.2 * q z.2 * (↑↑F z.1 ^ 2 / p z.1)) (μ.prod μ)
  --> l1 : ∫ (z : ℝ × ℝ), k z.1 z.2 * q z.2 * (↑↑F z.1 ^ 2 / p z.1) ∂μ.prod μ ≤ a
  obtain ⟨i2, l2⟩ := schur_half G hk.flip hq hp h2 hB
  --> i2 : Integrable (fun z => k z.2 z.1 * p z.2 * (↑↑G z.1 ^ 2 / q z.1)) (μ.prod μ)
  --> l2 : ∫ (z : ℝ × ℝ), k z.2 z.1 * p z.2 * (↑↑G z.1 ^ 2 / q z.1) ∂μ.prod μ ≤ b
  rw [← integral_prod_swap] at l2
  --> l2 : ∫ (z : ℝ × ℝ), k z.swap.2 z.swap.1 * p z.swap.2 * (↑↑G z.swap.1 ^ 2 / q z.swap.1) ∂μ.prod μ ≤ b
  rw [← integral_const_mul]
  --> ⊢ ∫ (a : ℝ × ℝ), 2 * (↑↑F a.1 * (k a.1 a.2 * ↑↑G a.2)) ∂μ.prod μ ≤ a + b
  refine (integral_mono_ae (i.const_mul 2) (i1.add i2.swap) (ae_pos2.mono ?_)).trans
    ((integral_add' i1 i2.swap).trans_le (add_le_add l1 l2))
  --> ⊢ ∀ (x : ℝ × ℝ), 0 < x.1 ∧ 0 < x.2 → (fun x => 2 * (↑↑F x.1 * (k x.1 x.2 * ↑↑G x.2))) x ≤ ((fun z => k z.1 z.2 * q z.2 * (↑↑F z.1 ^ 2 / p z.1)) + (fun z => k z.2 z.1 * p z.2 * (↑↑G z.1 ^ 2 / q z.1)) ∘ Prod.swap) x
  rintro ⟨x, y⟩ ⟨x0 : 0 < x, y0 : 0 < y⟩
  --> x y : ℝ;  x0 : 0 < x;  y0 : 0 < y  ⊢ … (x, y) ≤ … (x, y)
  have := hk.nn x x0 y y0; have := hp.pos x x0; have := hq.pos y y0
  --> this✝¹ : 0 ≤ k x y;  this✝ : 0 < p x;  this : 0 < q y
  show 2 * (F x * (k x y * G y)) ≤ k x y * q y * (F x ^ 2 / p x) + k x y * p x * (G y ^ 2 / q y)
  refine sub_nonneg.1 ((show 0 ≤ k x y * (q y * F x - p x * G y) ^ 2 / (p x * q y) by positivity).trans_eq ?_)
  --> ⊢ k x y * (q y * ↑↑F x - p x * ↑↑G y) ^ 2 / (p x * q y) = … - 2 * (↑↑F x * (k x y * ↑↑G y))
  field_simp; /-> ⊢ … = k x y * (q y ^ 2 * ↑↑F x ^ 2 + p x ^ 2 * ↑↑G y ^ 2 - q y * ↑↑F x * p x * ↑↑G y * 2) -/ ring

structure Grid (n : ℕ) (e : ℕ → ℝ) : Prop where
  zero : e 0 = 0
  lt : ∀ k < n, e k < e (k + 1)

def step (n : ℕ) (e w : ℕ → ℝ) (x : ℝ) : ℝ :=
  ∑ k ∈ Finset.range n, (Ioc (e k) (e (k + 1))).indicator (fun _ => w k) x

section
variable {n : ℕ} {e : ℕ → ℝ}

@[fun_prop] lemma step_meas (n e w) : Measurable (step n e w) :=
  Finset.measurable_sum _ fun _ _ => measurable_const.indicator measurableSet_Ioc

lemma step_mem (n e w) : MemLp (step n e w) 2 μ :=
  memLp_finsetSum _ fun _ _ => memLp_indicator_const _ measurableSet_Ioc _ (Or.inr measure_Ioc_lt_top.ne)

lemma Grid.mono (g : Grid n e) {k l : ℕ} (h : k ≤ l) (hl : l ≤ n) : e k ≤ e l := by
  induction l, h using Nat.le_induction with
  | base => rfl
  | succ l _ ih => exact (ih (by omega)).trans (g.lt l hl).le

lemma Grid.nn (g : Grid n e) {k : ℕ} (h : k ≤ n) : 0 ≤ e k := g.zero ▸ g.mono k.zero_le h

lemma Grid.cases (g : Grid n e) {x : ℝ} (hx : 0 < x) :
    (∃ k < n, e k < x ∧ x ≤ e (k + 1) ∧ ∀ w, step n e w x = w k) ∨ (e n < x ∧ ∀ w, step n e w x = 0) := by
  rcases lt_or_ge (e n) x with h | h
  --> h : e n < x
  · exact Or.inr ⟨h, fun w => Finset.sum_eq_zero fun k hk => indicator_of_notMem
      (fun m => (m.2.trans (g.mono (Finset.mem_range.1 hk) le_rfl)).not_gt h) _⟩
  --> h : x ≤ e n
  have : ∀ m, x ≤ e m → ∃ k < m, e k < x ∧ x ≤ e (k + 1) := by
    intro m; induction m with
    --> ⊢ x ≤ e 0 → ∃ k < 0, e k < x ∧ x ≤ e (k + 1)
    | zero => intro h; /-> h : x ≤ e 0 -/ linarith [g.zero]
    | succ m ih =>
      --> m : ℕ;  ih : x ≤ e m → ∃ k < m, e k < x ∧ x ≤ e (k + 1)
      --> ⊢ x ≤ e (m + 1) → ∃ k < m + 1, e k < x ∧ x ≤ e (k + 1)
      intro h
      --> h : x ≤ e (m + 1)
      rcases lt_or_ge (e m) x with l | l
      --> l : e m < x
      · exact ⟨m, by omega, l, h⟩
      --> l : x ≤ e m
      · obtain ⟨k, a, b⟩ := ih l; /-> k : ℕ;  a : k < m;  b : e k < x ∧ x ≤ e (k + 1) -/ exact ⟨k, by omega, b⟩
  obtain ⟨k, hk, a, b⟩ := this n h
  --> k : ℕ;  hk : k < n;  a : e k < x;  b : x ≤ e (k + 1)
  refine Or.inl ⟨k, hk, a, b, fun w => ?_⟩
  --> w : ℕ → ℝ  ⊢ step n e w x = w k
  rw [step, Finset.sum_eq_single_of_mem k (Finset.mem_range.2 hk), indicator_of_mem (mem_Ioc.2 ⟨a, b⟩)]
  --> ⊢ ∀ b ∈ Finset.range n, b ≠ k → (Ioc (e b) (e (b + 1))).indicator (fun x => w b) x = 0
  refine fun l hl ne => indicator_of_notMem (fun m => ?_) _
  --> l : ℕ;  hl : l ∈ Finset.range n;  ne : l ≠ k;  m : x ∈ Ioc (e l) (e (l + 1))  ⊢ False
  rcases ne.lt_or_gt with c | c
  --> c : l < k
  · linarith [g.mono c hk.le, m.2]
  --> c : k < l
  · linarith [g.mono c (Finset.mem_range.1 hl).le, m.1]

lemma Grid.hasI (g : Grid n e) (w : ℕ → ℝ) : HasI (step n e w) (∑ k ∈ Finset.range n, w k * (e (k + 1) - e k)) := by
  refine HasI.sum fun k hk => ?_
  --> k : ℕ;  hk : k ∈ Finset.range n
  --> ⊢ HasI ((Ioc (e k) (e (k + 1))).indicator fun x => w k) (w k * (e (k + 1) - e k))
  have hk := Finset.mem_range.1 hk
  --> hk : k < n
  refine ⟨(integrable_indicator_iff measurableSet_Ioc).2 (integrableOn_const measure_Ioc_lt_top.ne), ?_⟩
  --> ⊢ ∫ (x : ℝ), (Ioc (e k) (e (k + 1))).indicator (fun x => w k) x ∂μ = w k * (e (k + 1) - e k)
  rw [integral_indicator measurableSet_Ioc, Measure.restrict_restrict_of_subset
    (Ioc_subset_Ioi_self.trans (Ioi_subset_Ioi (g.nn hk.le))), setIntegral_const,
    volume_real_Ioc_of_le (g.lt k hk).le, smul_eq_mul, mul_comm]

lemma Grid.step_nn (g : Grid n e) {w : ℕ → ℝ} (h : ∀ k < n, 0 ≤ w k) (x : ℝ) : 0 ≤ step n e w x :=
  Finset.sum_nonneg fun k hk => indicator_nonneg (fun _ _ => h k (Finset.mem_range.1 hk)) _

def kmaxS (e : ℕ → ℝ) (C : ℝ) (k l : ℕ) : ℝ :=
  1 / √(C * max 0 (max (e k - e (l + 1)) (e l - e (k + 1))) ^ 2 + (1 - C) * ((e k + e l) ^ 2 + 2 * (e k + e l) + (1 - C)))
def flowS (n : ℕ) (e : ℕ → ℝ) (C : ℝ) (v v' h : ℕ → ℝ) (k : ℕ) : ℝ :=
  ∑ l ∈ Finset.range n, (kmaxS e C k l - v k * v' l) * h l * (e (l + 1) - e l) + π / (1 - C) / √(1 + e k)
def farS (n : ℕ) (e : ℕ → ℝ) (C : ℝ) (h : ℕ → ℝ) : ℝ :=
  ((∑ l ∈ Finset.range n, h l * (e (l + 1) - e l)) / √(1 + e n) + π) / (1 - C)
def wK (n : ℕ) (e : ℕ → ℝ) (C : ℝ) (v v' : ℕ → ℝ) (x y : ℝ) : ℝ := kK C x y - step n e v x * step n e v' y

lemma wK_flip (n e C v v' x y) : wK n e C v v' y x = wK n e C v' v x y := by rw [wK, wK, kK_symm, mul_comm]

lemma Grid.pos (g : Grid n e) {C : ℝ} (ok : OK C) {v v' : ℕ → ℝ}
    (h : ∀ k < n, ∀ l < n, v k * v' l * (e (k + 1) + e (l + 1) + (1 - C)) ≤ 1) : Pos (wK n e C v v') := by
  refine ⟨(kK_pos C).meas.sub (by fun_prop), fun x hx y hy => sub_nonneg.2 ?_⟩
  --> x : ℝ;  hx : 0 < x;  y : ℝ;  hy : 0 < y  ⊢ step n e v x * step n e v' y ≤ kK C x y
  rcases g.cases hx with ⟨k, hk, -, a, ex⟩ | ⟨-, ex⟩
  swap; /-> ex : ∀ (w : ℕ → ℝ), step n e w x = 0 -/ · simp [ex, kK_nn]
  --> k : ℕ;  hk : k < n;  a : x ≤ e (k + 1);  ex : ∀ (w : ℕ → ℝ), step n e w x = w k
  rcases g.cases hy with ⟨l, hl, -, b, ey⟩ | ⟨-, ey⟩
  swap; /-> ey : ∀ (w : ℕ → ℝ), step n e w y = 0 -/ · simp [ey, kK_nn]
  --> l : ℕ;  hl : l < n;  b : y ≤ e (l + 1);  ey : ∀ (w : ℕ → ℝ), step n e w y = w l
  rw [ex, ey]
  --> ⊢ v k * v' l ≤ kK C x y
  exact ((le_div_iff₀ (by linarith [ok.lt])).2 (h k hk l hl)).trans (one_div_le_one_div_of_le
    (sqrt_pos.2 (disc_pos ok hx.le hy.le)) (by linarith [sqrt_disc_le ok hx.le hy.le]))

lemma Grid.row (g : Grid n e) {C x : ℝ} (ok : OK C) {v v' h : ℕ → ℝ} (P : Pos (wK n e C v v'))
    (v0 : ∀ k < n, 0 ≤ v k) (v0' : ∀ k < n, 0 ≤ v' k) (h0 : ∀ k < n, 0 ≤ h k) (hx : 0 < x) (u : ℕ → ℝ)
    (hu : ∀ l < n, ∀ y, 0 < y → e l < y → y ≤ e (l + 1) → kK C x y - step n e v x * v' l ≤ u l) :
    IntLe (fun y => wK n e C v v' x y * (step n e h y + wt y))
      (∑ l ∈ Finset.range n, u l * h l * (e (l + 1) - e l) + π / (1 - C) * wt x) := by
  have k := kK_wt ok hx
  --> k : IntLe (fun y => kK C x y * wt y) (π / (1 - C) * wt x)
  refine ((g.hasI fun l => u l * h l).add ⟨k.1, rfl⟩).dom
    ((P.meas.comp measurable_prodMk_left).mul ((step_meas _ _ _).add wt_Wt.meas)) (fun y hy => ?_) (by linarith [k.2])
  --> y : ℝ;  hy : 0 < y
  --> ⊢ 0 ≤ … ∧ wK n e C v v' x y * (step n e h y + wt y) ≤ step n e (fun l => u l * h l) y + kK C x y * wt y
  have w := (wt_Wt.pos y hy).le
  --> w : 0 ≤ wt y
  refine ⟨mul_nonneg (P.nn x hx y hy) (add_nonneg (g.step_nn h0 y) w), ?_⟩
  --> ⊢ wK n e C v v' x y * (step n e h y + wt y) ≤ step n e (fun l => u l * h l) y + kK C x y * wt y
  rw [mul_add]
  --> ⊢ wK n e C v v' x y * step n e h y + wK n e C v v' x y * wt y ≤ …
  refine add_le_add ?_ (mul_le_mul_of_nonneg_right (sub_le_self _ (mul_nonneg (g.step_nn v0 x) (g.step_nn v0' y))) w)
  --> ⊢ wK n e C v v' x y * step n e h y ≤ step n e (fun l => u l * h l) y
  rcases g.cases hy with ⟨l, hl, a, b, ey⟩ | ⟨-, ey⟩
  --> l : ℕ;  hl : l < n;  a : e l < y;  b : y ≤ e (l + 1);  ey : ∀ (w : ℕ → ℝ), step n e w y = w l
  · simp only [wK, ey]; /-> ⊢ (kK C x y - step n e v x * v' l) * h l ≤ u l * h l -/ exact mul_le_mul_of_nonneg_right (hu l hl y hy a b) (h0 l hl)
  --> ey : ∀ (w : ℕ → ℝ), step n e w y = 0
  · simp [ey]

lemma Grid.row_near (g : Grid n e) {C x : ℝ} (ok : OK C) {v v' h : ℕ → ℝ} (P : Pos (wK n e C v v'))
    (v0 : ∀ k < n, 0 ≤ v k) (v0' : ∀ k < n, 0 ≤ v' k) (h0 : ∀ k < n, 0 ≤ h k) (hx : 0 < x) {k : ℕ} (hk : k < n)
    (a : e k < x) (b : x ≤ e (k + 1)) (ex : step n e v x = v k) :
    IntLe (fun y => wK n e C v v' x y * (step n e h y + wt y)) (flowS n e C v v' h k) := by
  have := ok.pos; have := ok.lt; have := g.nn hk.le
  --> this✝¹ : 0 < C;  this✝ : 0 < 1 - C;  this : 0 ≤ e k
  have r := g.row ok P v0 v0' h0 hx (fun l => kmaxS e C k l - v k * v' l) fun l hl y hy c d => by
    --> l : ℕ;  hl : l < n;  y : ℝ;  hy : 0 < y;  c : e l < y;  d : y ≤ e (l + 1)
    --> ⊢ kK C x y - step n e v x * v' l ≤ kmaxS e C k l - v k * v' l
    have := g.nn hl.le
    --> this : 0 ≤ e l
    rw [ex, kK, kmaxS, disc, ← sq_abs (x - y)]
    --> ⊢ 1 / √(C * |x - y| ^ 2 + (1 - C) * ((x + y) ^ 2 + 2 * (x + y) + (1 - C))) - v k * v' l ≤ 1 / √(C * max 0 (max (e k - e (l + 1)) (e l - e (k + 1))) ^ 2 + (1 - C) * ((e k + e l) ^ 2 + 2 * (e k + e l) + (1 - C))) - v k * v' l
    gcongr
    --> ⊢ max 0 (max (e k - e (l + 1)) (e l - e (k + 1))) ≤ |x - y|
    exact max_le (abs_nonneg _) (max_le (by linarith [le_abs_self (x - y)]) (by linarith [neg_le_abs (x - y)]))
  --> r : IntLe (fun y => wK n e C v v' x y * (step n e h y + wt y)) (∑ l ∈ Finset.range n, (kmaxS e C k l - v k * v' l) * h l * (e (l + 1) - e l) + π / (1 - C) * wt x)
  refine ⟨r.1, r.2.trans ?_⟩
  --> ⊢ ∑ l ∈ Finset.range n, (kmaxS e C k l - v k * v' l) * h l * (e (l + 1) - e l) + π / (1 - C) * wt x ≤ flowS n e C v v' h k
  rw [flowS, wt, mul_one_div]; /-> ⊢ … + π / (1 - C) / √(1 + x) ≤ ∑ l ∈ Finset.range n, (kmaxS e C k l - v k * v' l) * h l * (e (l + 1) - e l) + π / (1 - C) / √(1 + e k) -/ gcongr

lemma Grid.row_far (g : Grid n e) {C x : ℝ} (ok : OK C) {v v' h : ℕ → ℝ} (P : Pos (wK n e C v v'))
    (v0 : ∀ k < n, 0 ≤ v k) (v0' : ∀ k < n, 0 ≤ v' k) (h0 : ∀ k < n, 0 ≤ h k) (hx : 0 < x)
    (a : e n < x) (ex : step n e v x = 0) :
    IntLe (fun y => wK n e C v v' x y * (step n e h y + wt y)) (farS n e C h * wt x) := by
  have := ok.lt; have := g.nn le_rfl
  --> this✝ : 0 < 1 - C;  this : 0 ≤ e n
  have r := g.row ok P v0 v0' h0 hx (fun l => 1 / ((1 - C) * (√(1 + e n) * √(1 + x)))) fun l hl y hy c d => by
    --> l : ℕ;  hl : l < n;  y : ℝ;  hy : 0 < y;  c : e l < y;  d : y ≤ e (l + 1)
    --> ⊢ kK C x y - step n e v x * v' l ≤ 1 / ((1 - C) * (√(1 + e n) * √(1 + x)))
    rw [ex, zero_mul, sub_zero]
    --> ⊢ kK C x y ≤ 1 / ((1 - C) * (√(1 + e n) * √(1 + x)))
    refine (kK_le ok hx hy).trans ?_
    --> ⊢ 1 / ((1 - C) * (1 + x + y)) ≤ 1 / ((1 - C) * (√(1 + e n) * √(1 + x)))
    have : √(1 + e n) * √(1 + x) ≤ √(1 + x) * √(1 + x) := by gcongr
    rw [mul_self_sqrt (by positivity)] at this
    --> this : √(1 + e n) * √(1 + x) ≤ 1 + x
    gcongr 1 / (_ * ?_); /-> ⊢ √(1 + e n) * √(1 + x) ≤ 1 + x + y -/ linarith
  --> r : IntLe (fun y => wK n e C v v' x y * (step n e h y + wt y)) (∑ l ∈ Finset.range n, 1 / ((1 - C) * (√(1 + e n) * √(1 + x))) * h l * (e (l + 1) - e l) + π / (1 - C) * wt x)
  refine ⟨r.1, r.2.trans_eq ?_⟩
  --> ⊢ ∑ l ∈ Finset.range n, 1 / ((1 - C) * (√(1 + e n) * √(1 + x))) * h l * (e (l + 1) - e l) + π / (1 - C) * wt x = farS n e C h * wt x
  simp only [mul_assoc, ← Finset.mul_sum, farS, wt]
  --> ⊢ … * ∑ i ∈ Finset.range n, h i * (e (i + 1) - e i) + π / (1 - C) * (1 / √(1 + x)) = ((∑ l ∈ Finset.range n, h l * (e (l + 1) - e l)) / √(1 + e n) + π) / (1 - C) * (1 / √(1 + x))
  field_simp
end

def Gap (lam C : Fin 3 → ℝ) (δ : ℝ) : Prop := ∃ v : Fin 3 → H, ∀ F G : Fin 3 → H, (∀ i, IsLog (F i) (G i)) →
  ∑ i, ⟪v i, F i⟫ = 0 → δ * ∑ i, ‖F i‖ ^ 2 ≤ Q lam C F G

theorem gap_of_cells {n : ℕ} {e : ℕ → ℝ} (g : Grid n e) {lam C : Fin 3 → ℝ} {δ : ℝ} (ok : ∀ i, OK (C i))
    (h v : Fin 3 → ℕ → ℝ) (h0 : ∀ i, ∀ k < n, 0 ≤ h i k) (v0 : ∀ i, ∀ k < n, 0 ≤ v i k)
    (hv : ∀ i, ∀ k < n, ∀ l < n, v i k * v (i + 1) l * (e (k + 1) + e (l + 1) + (1 - C i)) ≤ 1)
    (near : ∀ i, ∀ k < n, flowS n e (C i) (v i) (v (i + 1)) (h (i + 1)) k +
      flowS n e (C (i + 2)) (v i) (v (i + 2)) (h (i + 2)) k ≤ (lam i - δ + log (1 + e k)) * h i k)
    (far : ∀ i, δ ≤ lam i ∧ farS n e (C i) (h (i + 1)) + farS n e (C (i + 2)) (h (i + 2)) ≤ log (1 + e n)) :
    Gap lam C δ := by
  refine ⟨fun i => toL (step n e (v i)), fun F G l z => ?_⟩
  --> F G : Fin 3 → ↥H;  l : ∀ (i : Fin 3), IsLog (F i) (G i)
  --> z : ∑ i, ⟪(fun i => toL (step n e (v i))) i, F i⟫ = 0  ⊢ δ * ∑ i, ‖F i‖ ^ 2 ≤ Q lam C F G
  have i21 : ∀ i : Fin 3, i + 2 + 1 = i := by decide
  have i12 : ∀ i : Fin 3, i + 1 + 2 = i := by decide
  have P := fun i => g.pos (ok i) (hv i)
  --> P : ∀ (i : Fin 3), Pos (wK n e (C i) (v i) (v (i + 1)))
  have P' : ∀ i, Pos (wK n e (C (i + 2)) (v i) (v (i + 2))) := fun i => by
    --> i : Fin 3  ⊢ Pos (wK n e (C (i + 2)) (v i) (v (i + 2)))
    have := (P (i + 2)).flip; rw [i21] at this; convert this using 3; /-> this : Pos fun x y => wK n e (C (i + 2)) (v (i + 2)) (v i) y x  ⊢ wK n e (C (i + 2)) (v i) (v (i + 2)) x✝¹ x✝ = wK n e (C (i + 2)) (v (i + 2)) (v i) x✝ x✝¹ -/ exact wK_flip ..
  let p := fun i x => step n e (h i) x + wt x
  have hp : ∀ i, Wt (p i) := fun i => ⟨(step_meas _ _ _).add wt_Wt.meas,
    fun x hx => add_pos_of_nonneg_of_pos (g.step_nn (h0 i) x) (wt_Wt.pos x hx)⟩
  have rows : ∀ i x, 0 < x → ∃ a b, IntLe (fun y => wK n e (C i) (v i) (v (i + 1)) x y * p (i + 1) y) a ∧
      IntLe (fun y => wK n e (C (i + 2)) (v i) (v (i + 2)) x y * p (i + 2) y) b ∧
      a + b ≤ (lam i - δ + log (1 + x)) * p i x := by
    intro i x hx
    --> i : Fin 3;  x : ℝ;  hx : 0 < x
    have w := (wt_Wt.pos x hx).le
    --> w : 0 ≤ wt x
    have d := sub_nonneg.2 (far i).1
    --> d : 0 ≤ lam i - δ
    rcases g.cases hx with ⟨k, hk, a, b, ex⟩ | ⟨a, ex⟩
    --> k : ℕ;  hk : k < n;  a : e k < x;  b : x ≤ e (k + 1);  ex : ∀ (w : ℕ → ℝ), step n e w x = w k
    · refine ⟨_, _, g.row_near (ok _) (P i) (v0 _) (v0 _) (h0 _) hx hk a b (ex _),
        g.row_near (ok _) (P' i) (v0 _) (v0 _) (h0 _) hx hk a b (ex _), (near i k hk).trans ?_⟩
      --> ⊢ (lam i - δ + log (1 + e k)) * h i k ≤ (lam i - δ + log (1 + x)) * p i x
      have := g.nn hk.le
      --> this : 0 ≤ e k
      exact mul_le_mul (by gcongr) (by simp only [p, ex]; linarith) (h0 i k hk)
        (add_nonneg d (log_nonneg (by linarith)))
    --> a : e n < x;  ex : ∀ (w : ℕ → ℝ), step n e w x = 0
    · refine ⟨_, _, g.row_far (ok _) (P i) (v0 _) (v0 _) (h0 _) hx a (ex _),
        g.row_far (ok _) (P' i) (v0 _) (v0 _) (h0 _) hx a (ex _), ?_⟩
      --> ⊢ farS n e (C i) (h (i + 1)) * wt x + farS n e (C (i + 2)) (h (i + 2)) * wt x ≤ (lam i - δ + log (1 + x)) * p i x
      have := g.nn le_rfl
      --> this : 0 ≤ e n
      have : log (1 + e n) ≤ log (1 + x) := by gcongr
      simp only [p, ex, zero_add, ← add_mul]
      --> ⊢ (farS n e (C i) (h (i + 1)) + farS n e (C (i + 2)) (h (i + 2))) * wt x ≤ (lam i - δ + log (1 + x)) * wt x
      exact mul_le_mul_of_nonneg_right (by linarith [(far i).2]) w
  let A := fun i c j x => (∫ y, wK n e c (v i) (v j) x y * p j y ∂μ) / p i x
  have A0 : ∀ i c j x, Pos (wK n e c (v i) (v j)) → 0 < x → 0 ≤ A i c j x := fun i c j x P hx =>
    div_nonneg (integral_nonneg_of_ae (ae_pos.mono fun y hy => mul_nonneg (P.nn x hx y hy) ((hp j).pos y hy).le))
      ((hp i).pos x hx).le
  have Al : ∀ i x, 0 < x → A i (C i) (i + 1) x + A i (C (i + 2)) (i + 2) x ≤ lam i - δ + log (1 + x) := fun i x hx => by
    --> i : Fin 3;  x : ℝ;  hx : 0 < x
    --> ⊢ A i (C i) (i + 1) x + A i (C (i + 2)) (i + 2) x ≤ lam i - δ + log (1 + x)
    obtain ⟨a, b, r, s, t⟩ := rows i x hx
    --> a b : ℝ;  r : IntLe (fun y => wK n e (C i) (v i) (v (i + 1)) x y * p (i + 1) y) a
    --> s : IntLe (fun y => wK n e (C (i + 2)) (v i) (v (i + 2)) x y * p (i + 2) y) b
    --> t : a + b ≤ (lam i - δ + log (1 + x)) * p i x
    simp only [A]
    --> ⊢ (∫ (y : ℝ), wK n e (C i) (v i) (v (i + 1)) x y * p (i + 1) y ∂μ) / p i x + (∫ (y : ℝ), wK n e (C (i + 2)) (v i) (v (i + 2)) x y * p (i + 2) y ∂μ) / p i x ≤ lam i - δ + log (1 + x)
    rw [← add_div, div_le_iff₀ ((hp i).pos x hx)]; /-> ⊢ ∫ (y : ℝ), … ∂μ + ∫ (y : ℝ), … ∂μ ≤ (lam i - δ + log (1 + x)) * p i x -/ linarith [r.2, s.2]
  have AI : ∀ i c j, Pos (wK n e c (v i) (v j)) → (∀ x, 0 < x → A i c j x ≤ lam i - δ + log (1 + x)) →
      ∃ a, HasI (fun x => A i c j x * F i x ^ 2) a := fun i c j P b => by
    --> i : Fin 3;  c : ℝ;  j : Fin 3;  P : Pos (wK n e c (v i) (v j))
    --> b : ∀ (x : ℝ), 0 < x → A i c j x ≤ lam i - δ + log (1 + x)
    --> ⊢ ∃ a, HasI (fun x => A i c j x * ↑↑(F i) x ^ 2) a
    refine ⟨_, ((l i).hasI (lam i - δ)).1.mono' ?_ (ae_pos.mono fun x hx => ?_), rfl⟩
    --> ⊢ AEStronglyMeasurable (fun x => A i c j x * ↑↑(F i) x ^ 2) μ
    · exact ((((P.meas.mul ((hp j).meas.comp measurable_snd)).stronglyMeasurable.integral_prod_right' (ν := μ)).measurable.div
        (hp i).meas).mul ((measH _).pow_const 2)).aestronglyMeasurable
    --> x : ℝ;  hx : 0 < x  ⊢ ‖A i c j x * ↑↑(F i) x ^ 2‖ ≤ (lam i - δ + log (1 + x)) * ↑↑(F i) x ^ 2
    · rw [Real.norm_of_nonneg (mul_nonneg (A0 i c j x P hx) (sq_nonneg _))]
      --> ⊢ A i c j x * ↑↑(F i) x ^ 2 ≤ (lam i - δ + log (1 + x)) * ↑↑(F i) x ^ 2
      exact mul_le_mul_of_nonneg_right (b x hx) (sq_nonneg _)
  choose a ha using fun i => AI i _ _ (P i) fun x hx => by linarith [Al i x hx, A0 _ _ _ x (P' i) hx]
  --> a : Fin 3 → ℝ;  ha : ∀ (i : Fin 3), HasI (fun x => A i (C i) (i + 1) x * ↑↑(F i) x ^ 2) (a i)
  choose b hb using fun i => AI i _ _ (P' i) fun x hx => by linarith [Al i x hx, A0 _ _ _ x (P i) hx]
  --> b : Fin 3 → ℝ;  hb : ∀ (i : Fin 3), HasI (fun x => A i (C (i + 2)) (i + 2) x * ↑↑(F i) x ^ 2) (b i)
  have ab : ∀ i, a i + b i ≤ (lam i - δ) * ‖F i‖ ^ 2 + ⟪F i, G i⟫ := fun i => by
    --> i : Fin 3  ⊢ a i + b i ≤ (lam i - δ) * ‖F i‖ ^ 2 + ⟪F i, G i⟫
    have s := (ha i).add (hb i); have t := (l i).hasI (lam i - δ)
    --> s : HasI (fun x => A i (C i) (i + 1) x * ↑↑(F i) x ^ 2 + A i (C (i + 2)) (i + 2) x * ↑↑(F i) x ^ 2) (a i + b i)
    --> t : HasI (fun x => (lam i - δ + log (1 + x)) * ↑↑(F i) x ^ 2) ((lam i - δ) * ‖F i‖ ^ 2 + ⟪F i, G i⟫)
    rw [← s.2, ← t.2]
    --> ⊢ ∫ (x : ℝ), (fun x => A i (C i) (i + 1) x * ↑↑(F i) x ^ 2 + A i (C (i + 2)) (i + 2) x * ↑↑(F i) x ^ 2) x ∂μ ≤ ∫ (x : ℝ), (fun x => (lam i - δ + log (1 + x)) * ↑↑(F i) x ^ 2) x ∂μ
    exact integral_mono_ae s.1 t.1 (ae_pos.mono fun x hx =>
      (add_mul _ _ _).symm.trans_le (mul_le_mul_of_nonneg_right (Al i x hx) (sq_nonneg _)))
  have key : ∀ i, 2 * (⟪F i, Kop (C i) (F (i + 1))⟫ - ⟪toL (step n e (v i)), F i⟫ * ⟪toL (step n e (v (i + 1))), F (i + 1)⟫) ≤
      a i + b (i + 1) := fun i => by
    --> i : Fin 3
    --> ⊢ 2 * (⟪F i, (Kop (C i)) (F (i + 1))⟫ - ⟪toL (step n e (v i)), F i⟫ * ⟪toL (step n e (v (i + 1))), F (i + 1)⟫) ≤ a i + b (i + 1)
    have k := (Kop_ker (ok i)).prod (kK_pos _) (F i) (F (i + 1))
    --> k : Integrable (fun z => ↑↑(F i) z.1 * (kK (C i) z.1 z.2 * ↑↑(F (i + 1)) z.2)) (μ.prod μ) ∧ ∫ (z : ℝ × ℝ), ↑↑(F i) z.1 * (kK (C i) z.1 z.2 * ↑↑(F (i + 1)) z.2) ∂μ.prod μ = ⟪F i, (Kop (C i)) (F (i + 1))⟫
    have s := fun i => hasI_inner (G := F i) (toL_ae (step_mem n e (v i))) (ae_of_all _ fun _ => rfl)
    --> s : ∀ (i : Fin 3), HasI (fun x => step n e (v i) x * ↑↑(F i) x) ⟪toL (step n e (v i)), F i⟫
    have m := (s i).1.mul_prod (s (i + 1)).1
    --> m : Integrable (fun z => step n e (v i) z.1 * ↑↑(F i) z.1 * (step n e (v (i + 1)) z.2 * ↑↑(F (i + 1)) z.2)) (μ.prod μ)
    rw [← k.2, ← (s i).2, ← (s (i + 1)).2, ← integral_prod_mul, ← integral_sub k.1 m]
    --> ⊢ 2 * ∫ (a : ℝ × ℝ), ↑↑(F i) a.1 * (kK (C i) a.1 a.2 * ↑↑(F (i + 1)) a.2) - step n e (v i) a.1 * ↑↑(F i) a.1 * (step n e (v (i + 1)) a.2 * ↑↑(F (i + 1)) a.2) ∂μ.prod μ ≤ a i + b (i + 1)
    refine le_of_eq_of_le (by congr 2; ext z; unfold wK; ring) (schur_pair (F i) (F (i + 1)) (P i) (hp i) (hp (i + 1))
      (fun x hx => ?_) (fun x hx => ?_) (ha i) (hb (i + 1)) ((k.1.sub m).congr (ae_of_all _ fun z => by simp only [wK, Pi.sub_apply]; /-> z : ℝ × ℝ  ⊢ ↑↑(F i) z.1 * (kK (C i) z.1 z.2 * ↑↑(F (i + 1)) z.2) - step n e (v i) z.1 * ↑↑(F i) z.1 * (step n e (v (i + 1)) z.2 * ↑↑(F (i + 1)) z.2) = ↑↑(F i) z.1 * ((kK (C i) z.1 z.2 - step n e (v i) z.1 * step n e (v (i + 1)) z.2) * ↑↑(F (i + 1)) z.2) -/ ring)))
    --> x : ℝ;  hx : 0 < x
    --> ⊢ IntLe (fun y => wK n e (C i) (v i) (v (i + 1)) x y * p (i + 1) y) (A i (C i) (i + 1) x * p i x)
    · obtain ⟨_, _, r, -⟩ := rows i x hx
      --> r : IntLe (fun y => wK n e (C i) (v i) (v (i + 1)) x y * p (i + 1) y) w✝¹
      exact ⟨r.1, (div_mul_cancel₀ _ ((hp _).pos x hx).ne').ge⟩
    --> x : ℝ;  hx : 0 < x
    --> ⊢ IntLe (fun x_1 => wK n e (C i) (v i) (v (i + 1)) x_1 x * p i x_1) (A (i + 1) (C (i + 1 + 2)) (i + 1 + 2) x * p (i + 1) x)
    · obtain ⟨_, _, -, r, -⟩ := rows (i + 1) x hx
      --> r : IntLe (fun y => wK n e (C (i + 1 + 2)) (v (i + 1)) (v (i + 1 + 2)) x y * p (i + 1 + 2) y) w✝
      simp only [wK_flip n e _ (v i), i12] at r ⊢
      --> r : IntLe (fun y => wK n e (C i) (v (i + 1)) (v i) x y * p i y) w✝
      --> ⊢ IntLe (fun x_1 => wK n e (C i) (v (i + 1)) (v i) x x_1 * p i x_1) (A (i + 1) (C i) i x * p (i + 1) x)
      exact ⟨r.1, (div_mul_cancel₀ _ ((hp _).pos x hx).ne').ge⟩
  have k0 := key 0; have k1 := key 1; have k2 := key 2
  --> k0 : 2 * (⟪F 0, (Kop (C 0)) (F (0 + 1))⟫ - ⟪toL (step n e (v 0)), F 0⟫ * ⟪toL (step n e (v (0 + 1))), F (0 + 1)⟫) ≤ a 0 + b (0 + 1)
  --> k1 : 2 * (⟪F 1, (Kop (C 1)) (F (1 + 1))⟫ - ⟪toL (step n e (v 1)), F 1⟫ * ⟪toL (step n e (v (1 + 1))), F (1 + 1)⟫) ≤ a 1 + b (1 + 1)
  --> k2 : 2 * (⟪F 2, (Kop (C 2)) (F (2 + 1))⟫ - ⟪toL (step n e (v 2)), F 2⟫ * ⟪toL (step n e (v (2 + 1))), F (2 + 1)⟫) ≤ a 2 + b (2 + 1)
  simp only [Q, Fin.sum_univ_three, Fin.reduceAdd] at z k0 k1 k2 ⊢
  --> k0 : 2 * (⟪F 0, (Kop (C 0)) (F 1)⟫ - ⟪toL (step n e (v 0)), F 0⟫ * ⟪toL (step n e (v 1)), F 1⟫) ≤ a 0 + b 1
  --> k1 : 2 * (⟪F 1, (Kop (C 1)) (F 2)⟫ - ⟪toL (step n e (v 1)), F 1⟫ * ⟪toL (step n e (v 2)), F 2⟫) ≤ a 1 + b 2
  --> k2 : 2 * (⟪F 2, (Kop (C 2)) (F 0)⟫ - ⟪toL (step n e (v 2)), F 2⟫ * ⟪toL (step n e (v 0)), F 0⟫) ≤ a 2 + b 0
  --> z : ⟪toL (step n e (v 0)), F 0⟫ + ⟪toL (step n e (v 1)), F 1⟫ + ⟪toL (step n e (v 2)), F 2⟫ = 0
  --> ⊢ δ * (‖F 0‖ ^ 2 + ‖F 1‖ ^ 2 + ‖F 2‖ ^ 2) ≤ lam 0 * ‖F 0‖ ^ 2 + ⟪F 0, G 0⟫ - 2 * ⟪F 0, (Kop (C 0)) (F 1)⟫ + (lam 1 * ‖F 1‖ ^ 2 + ⟪F 1, G 1⟫ - 2 * ⟪F 1, (Kop (C 1)) (F 2)⟫) + (lam 2 * ‖F 2‖ ^ 2 + ⟪F 2, G 2⟫ - 2 * ⟪F 2, (Kop (C 2)) (F 0)⟫)
  generalize ⟪toL (step n e (v 0)), F 0⟫ = x at *
  --> x : ℝ;  k0 : 2 * (⟪F 0, (Kop (C 0)) (F 1)⟫ - x * ⟪toL (step n e (v 1)), F 1⟫) ≤ a 0 + b 1
  --> k2 : 2 * (⟪F 2, (Kop (C 2)) (F 0)⟫ - ⟪toL (step n e (v 2)), F 2⟫ * x) ≤ a 2 + b 0
  --> z : x + ⟪toL (step n e (v 1)), F 1⟫ + ⟪toL (step n e (v 2)), F 2⟫ = 0
  generalize ⟪toL (step n e (v 1)), F 1⟫ = y at *
  --> y : ℝ;  k1 : 2 * (⟪F 1, (Kop (C 1)) (F 2)⟫ - y * ⟪toL (step n e (v 2)), F 2⟫) ≤ a 1 + b 2
  --> k0 : 2 * (⟪F 0, (Kop (C 0)) (F 1)⟫ - x * y) ≤ a 0 + b 1;  z : x + y + ⟪toL (step n e (v 2)), F 2⟫ = 0
  generalize ⟪toL (step n e (v 2)), F 2⟫ = w at *
  --> w : ℝ;  k2 : 2 * (⟪F 2, (Kop (C 2)) (F 0)⟫ - w * x) ≤ a 2 + b 0
  --> k1 : 2 * (⟪F 1, (Kop (C 1)) (F 2)⟫ - y * w) ≤ a 1 + b 2;  z : x + y + w = 0
  have : (x + y + w) ^ 2 = 0 := by rw [z]; /-> ⊢ 0 ^ 2 = 0 -/ ring
  linarith [ab 0, ab 1, ab 2, sq_nonneg x, sq_nonneg y, sq_nonneg w]

def res (lam C : Fin 3 → ℝ) (F G : Fin 3 → H) (i : Fin 3) : H :=
  lam i • F i + G i - Kop (C i) (F (i + 1)) - Kop (C (i + 2)) (F (i + 2))

lemma IsLog.add {F G F' G' : H} (h : IsLog F G) (h' : IsLog F' G') (t : ℝ) : IsLog (F + t • F') (G + t • G') := by
  filter_upwards [h, h', Lp.coeFn_add F (t • F'), Lp.coeFn_add G (t • G'), Lp.coeFn_smul t F', Lp.coeFn_smul t G']
    with x a b c d e f
  --> x : ℝ;  a : ↑↑G x = log (1 + x) * ↑↑F x;  b : ↑↑G' x = log (1 + x) * ↑↑F' x
  --> c : ↑↑(F + t • F') x = (↑↑F + ↑↑(t • F')) x;  d : ↑↑(G + t • G') x = (↑↑G + ↑↑(t • G')) x
  --> e : ↑↑(t • F') x = (t • ↑↑F') x;  f : ↑↑(t • G') x = (t • ↑↑G') x
  --> ⊢ ↑↑(G + t • G') x = log (1 + x) * ↑↑(F + t • F') x
  simp only [c, d, e, f, a, b, Pi.add_apply, Pi.smul_apply, smul_eq_mul]; /-> ⊢ log (1 + x) * ↑↑F x + t * (log (1 + x) * ↑↑F' x) = log (1 + x) * (↑↑F x + t * ↑↑F' x) -/ ring

lemma IsLog.symm {F G F' G' : H} (h : IsLog F G) (h' : IsLog F' G') : ⟪F', G⟫ = ⟪F, G'⟫ := by
  rw [← (hasI_inner' F' G).2, ← (hasI_inner' F G').2]
  --> ⊢ ∫ (x : ℝ), (fun x => ↑↑F' x * ↑↑G x) x ∂μ = ∫ (x : ℝ), (fun x => ↑↑F x * ↑↑G' x) x ∂μ
  refine integral_congr_ae ?_
  --> ⊢ (fun x => ↑↑F' x * ↑↑G x) =ᵐ[μ] fun x => ↑↑F x * ↑↑G' x
  filter_upwards [h, h'] with x a b
  --> x : ℝ;  a : ↑↑G x = log (1 + x) * ↑↑F x;  b : ↑↑G' x = log (1 + x) * ↑↑F' x
  --> ⊢ ↑↑F' x * ↑↑G x = ↑↑F x * ↑↑G' x
  rw [a, b]; /-> ⊢ ↑↑F' x * (log (1 + x) * ↑↑F x) = ↑↑F x * (log (1 + x) * ↑↑F' x) -/ ring

lemma Q_res {lam C} (ok : ∀ i, OK (C i)) (F G) : Q lam C F G = ∑ i, ⟪F i, res lam C F G i⟫ := by
  simp only [Q, res, Fin.sum_univ_three, Fin.reduceAdd, inner_sub_right, inner_add_right, real_inner_smul_right,
    real_inner_self_eq_norm_sq]
  linarith [Kop_symm (ok 0) (F 0) (F 1), Kop_symm (ok 1) (F 1) (F 2), Kop_symm (ok 2) (F 2) (F 0)]

theorem temple {lam C : Fin 3 → ℝ} {δ η : ℝ} (ok : ∀ i, OK (C i)) (gap : Gap lam C δ) (η0 : 0 < η) (ηδ : η ≤ δ)
    {f g : Fin 3 → H} (l : ∀ i, IsLog (f i) (g i))
    (lo : 0 ≤ ∑ i, (⟪f i, res lam C f g i⟫ - ‖res lam C f g i‖ ^ 2 / δ))
    (hi : ∑ i, (⟪f i, res lam C f g i⟫ - η * ‖f i‖ ^ 2) < 0) :
    Nonneg lam C ∧ ¬Nonneg (fun i => lam i - η) C := by
  rw [Finset.sum_sub_distrib, ← Q_res ok] at lo hi
  --> lo : 0 ≤ Q lam C f g - ∑ x, ‖res lam C f g x‖ ^ 2 / δ;  hi : Q lam C f g - ∑ x, η * ‖f x‖ ^ 2 < 0
  have δ0 := η0.trans_le ηδ
  --> δ0 : 0 < δ
  refine ⟨fun F G L => ?_, fun h => ?_⟩
  swap
  --> h : Nonneg (fun i => lam i - η) C  ⊢ False
  · have := h f g l
    --> this : 0 ≤ Q (fun i => lam i - η) C f g
    simp only [Q, Fin.sum_univ_three] at this hi; linarith
  --> F G : Fin 3 → ↥H;  L : ∀ (i : Fin 3), IsLog (F i) (G i)  ⊢ 0 ≤ Q lam C F G
  obtain ⟨v, hv⟩ := gap
  --> v : Fin 3 → ↥H
  --> hv : ∀ (F G : Fin 3 → ↥H), (∀ (i : Fin 3), IsLog (F i) (G i)) → ∑ i, ⟪v i, F i⟫ = 0 → δ * ∑ i, ‖F i‖ ^ 2 ≤ Q lam C F G
  have ne : ∑ i, ⟪v i, f i⟫ ≠ 0 := fun z => by
    --> z : ∑ i, ⟪v i, f i⟫ = 0  ⊢ False
    rw [← Finset.mul_sum] at hi
    --> hi : Q lam C f g - η * ∑ i, ‖f i‖ ^ 2 < 0
    linarith [hv f g l z, mul_le_mul_of_nonneg_right ηδ (show 0 ≤ ∑ i, ‖f i‖ ^ 2 by positivity)]
  obtain ⟨t, ht⟩ : ∃ t : ℝ, ∑ i, ⟪v i, F i + t • f i⟫ = 0 := ⟨-(∑ i, ⟪v i, F i⟫) / ∑ i, ⟪v i, f i⟫, by
    --> ⊢ ∑ i, ⟪v i, F i + ((-∑ i, ⟪v i, F i⟫) / ∑ i, ⟪v i, f i⟫) • f i⟫ = 0
    simp only [inner_add_right, real_inner_smul_right, Finset.sum_add_distrib, ← Finset.mul_sum]
    --> ⊢ ∑ x, ⟪v x, F x⟫ + ((-∑ i, ⟪v i, F i⟫) / ∑ i, ⟪v i, f i⟫) * ∑ i, ⟪v i, f i⟫ = 0
    rw [div_mul_cancel₀ _ ne, add_neg_cancel]⟩
  have a := hv (fun i => F i + t • f i) (fun i => G i + t • g i) (fun i => (L i).add (l i) t) ht
  --> a : δ * ∑ i, ‖F i + t • f i‖ ^ 2 ≤ Q lam C (fun i => F i + t • f i) fun i => G i + t • g i
  have e : Q lam C (fun i => F i + t • f i) (fun i => G i + t • g i) =
      Q lam C F G + 2 * t * ∑ i, ⟪F i + t • f i, res lam C f g i⟫ - t ^ 2 * Q lam C f g := by
    simp only [Q, res, Fin.sum_univ_three, Fin.reduceAdd, ← real_inner_self_eq_norm_sq, map_add, map_smul, inner_sub_right,
      inner_add_right, real_inner_smul_right, inner_add_left, real_inner_smul_left,
      fun i => (L i).symm (l i), fun i => real_inner_comm (F i) (f i), fun i j k => Kop_symm (ok i) (f j) (F k),
      Kop_symm (ok 0) (f 1) (f 0), Kop_symm (ok 1) (f 2) (f 1), Kop_symm (ok 2) (f 0) (f 2)]
    ring
  have b : ∀ x r : H, 2 * t * ⟪x, r⟫ ≤ δ * ‖x‖ ^ 2 + t ^ 2 * (‖r‖ ^ 2 / δ) := fun x r => by
    --> x r : ↥H  ⊢ 2 * t * ⟪x, r⟫ ≤ δ * ‖x‖ ^ 2 + t ^ 2 * (‖r‖ ^ 2 / δ)
    have := div_nonneg (sq_nonneg ‖δ • x - t • r‖) δ0.le
    --> this : 0 ≤ ‖δ • x - t • r‖ ^ 2 / δ
    refine sub_nonneg.1 (this.trans_eq ?_)
    --> ⊢ ‖δ • x - t • r‖ ^ 2 / δ = δ * ‖x‖ ^ 2 + t ^ 2 * (‖r‖ ^ 2 / δ) - 2 * t * ⟪x, r⟫
    simp only [norm_sub_sq_real, norm_smul, mul_pow, Real.norm_eq_abs, sq_abs, real_inner_smul_left, real_inner_smul_right]
    --> ⊢ (δ ^ 2 * ‖x‖ ^ 2 - 2 * (t * (δ * ⟪x, r⟫)) + t ^ 2 * ‖r‖ ^ 2) / δ = …
    field_simp; /-> ⊢ δ * (δ * ‖x‖ ^ 2 - 2 * t * ⟪x, r⟫) + t ^ 2 * ‖r‖ ^ 2 = δ ^ 2 * ‖x‖ ^ 2 + t ^ 2 * ‖r‖ ^ 2 - δ * 2 * t * ⟪x, r⟫ -/ ring
  have c := fun i => b (F i + t • f i) (res lam C f g i)
  --> c : ∀ (i : Fin 3), 2 * t * ⟪F i + t • f i, res lam C f g i⟫ ≤ δ * ‖F i + t • f i‖ ^ 2 + t ^ 2 * (‖res lam C f g i‖ ^ 2 / δ)
  have d := mul_nonneg (sq_nonneg t) lo
  --> d : 0 ≤ t ^ 2 * (Q lam C f g - ∑ x, ‖res lam C f g x‖ ^ 2 / δ)
  simp only [Fin.sum_univ_three] at a e d
  --> a : δ * (‖F 0 + t • f 0‖ ^ 2 + ‖F 1 + t • f 1‖ ^ 2 + ‖F 2 + t • f 2‖ ^ 2) ≤ …
  --> e : … = Q lam C F G + 2 * t * (⟪F 0 + t • f 0, res lam C f g 0⟫ + ⟪F 1 + t • f 1, res lam C f g 1⟫ + ⟪F 2 + t • f 2, res lam C f g 2⟫) - t ^ 2 * Q lam C f g
  --> d : 0 ≤ t ^ 2 * (Q lam C f g - (‖res lam C f g 0‖ ^ 2 / δ + ‖res lam C f g 1‖ ^ 2 / δ + ‖res lam C f g 2‖ ^ 2 / δ))
  linarith [c 0, c 1, c 2]

/-! ## Sums of exponentials, and the projection on finitely many of them -/

lemma hasI_pow_exp (n : ℕ) {γ : ℝ} (h : 0 < γ) : HasI (fun a => a ^ n * exp (-γ * a)) (n.factorial / γ ^ (n + 1)) := by
  have e : ∫ a, a ^ n * exp (-γ * a) ∂μ = n.factorial / γ ^ (n + 1) := by
    have := integral_rpow_mul_exp_neg_mul_Ioi (a := n + 1) (by positivity) h
    --> this : ∫ (t : ℝ) in Ioi 0, t ^ (↑n + 1 - 1) * rexp (-(γ * t)) = (1 / γ) ^ (↑n + 1) * Gamma (↑n + 1)
    rw [add_sub_cancel_right, Gamma_nat_eq_factorial, ← Nat.cast_succ] at this
    --> this : ∫ (t : ℝ) in Ioi 0, t ^ ↑n * rexp (-(γ * t)) = (1 / γ) ^ ↑n.succ * ↑n.factorial
    simp only [rpow_natCast] at this
    --> this : ∫ (t : ℝ) in Ioi 0, t ^ n * rexp (-(γ * t)) = (1 / γ) ^ n.succ * ↑n.factorial
    simp only [neg_mul]; rw [this, one_div_pow, Nat.succ_eq_add_one]; /-> ⊢ 1 / γ ^ (n + 1) * ↑n.factorial = ↑n.factorial / γ ^ (n + 1) -/ ring
  exact ⟨Integrable.of_integral_ne_zero (by rw [e]; positivity), e⟩

lemma hasI_exp {γ : ℝ} (h : 0 < γ) : HasI (fun a => exp (-γ * a)) (1 / γ) := by
  simpa using hasI_pow_exp 0 h

def En (n : ℕ) (γ : ℝ) : H := toL fun a => a ^ n * exp (-γ * a)
def E (γ : ℝ) : H := En 0 γ

lemma hasI_En (n m : ℕ) {α β : ℝ} (h : 0 < α + β) :
    HasI (fun a => a ^ n * exp (-α * a) * (a ^ m * exp (-β * a))) ((n + m).factorial / (α + β) ^ (n + m + 1)) :=
  (hasI_pow_exp (n + m) h).congr (fun a _ => by rw [neg_add, add_mul, exp_add]; ring) rfl

lemma En_ae (n : ℕ) {γ : ℝ} (h : 0 < γ) : ∀ᵐ a ∂μ, En n γ a = a ^ n * exp (-γ * a) :=
  toL_ae ((memLp_two_iff_integrable_sq (by fun_prop)).2 (by simpa only [sq] using (hasI_En n n (add_pos h h)).1))

lemma E_ae {γ : ℝ} (h : 0 < γ) : ∀ᵐ a ∂μ, E γ a = exp (-γ * a) := by
  simpa only [pow_zero, one_mul, E] using En_ae 0 h

lemma En_inner (n m : ℕ) {α β : ℝ} (a : 0 < α) (b : 0 < β) :
    ⟪En n α, En m β⟫ = (n + m).factorial / (α + β) ^ (n + m + 1) :=
  (hasI_inner (En_ae n a) (En_ae m b)).2.symm.trans (hasI_En n m (add_pos a b)).2

lemma E_inner {α β : ℝ} (a : 0 < α) (b : 0 < β) : ⟪E α, E β⟫ = 1 / (α + β) := by
  simp [E, En_inner 0 0 a b]

lemma E_inner1 {α β : ℝ} (a : 0 < α) (b : 0 < β) : ⟪E α, En 1 β⟫ = 1 / (α + β) ^ 2 := by
  simp [E, En_inner 0 1 a b]

lemma E_norm {γ : ℝ} (h : 1 / 2 ≤ γ) : ‖E γ‖ ≤ 1 := by
  refine le_of_sq_le_sq ?_ zero_le_one
  --> ⊢ ‖E γ‖ ^ 2 ≤ 1 ^ 2
  rw [← real_inner_self_eq_norm_sq, E_inner (by linarith) (by linarith), div_le_iff₀] <;> linarith

lemma norm_comb {n : ℕ} {F : ℕ → H} {b : ℝ} (c : ℕ → ℝ) (h : ∀ k < n, ‖F k‖ ≤ b) :
    ‖∑ k ∈ Finset.range n, c k • F k‖ ≤ (∑ k ∈ Finset.range n, |c k|) * b := by
  rw [Finset.sum_mul]
  --> ⊢ ‖∑ k ∈ Finset.range n, c k • F k‖ ≤ ∑ i ∈ Finset.range n, |c i| * b
  exact norm_sum_le_of_le _ fun k hk => by
    --> k : ℕ;  hk : k ∈ Finset.range n  ⊢ ‖c k • F k‖ ≤ |c k| * b
    rw [norm_smul]; /-> ⊢ ‖c k‖ * ‖F k‖ ≤ |c k| * b -/ exact mul_le_mul_of_nonneg_left (h k (Finset.mem_range.1 hk)) (abs_nonneg _)

lemma norm_map_comb (T : H →L[ℝ] H) {n : ℕ} {F : ℕ → H} {b : ℝ} (c : ℕ → ℝ) (h : ∀ k < n, ‖T (F k)‖ ≤ b) :
    ‖T (∑ k ∈ Finset.range n, c k • F k)‖ ≤ (∑ k ∈ Finset.range n, |c k|) * b := by
  simpa only [map_sum, map_smul] using norm_comb c h

lemma sumc {X : Type} [AddCommMonoid X] {n : ℕ} {f g : ℕ → X} (h : ∀ k < n, f k = g k) :
    ∑ k ∈ Finset.range n, f k = ∑ k ∈ Finset.range n, g k :=
  Finset.sum_congr rfl fun k hk => h k (Finset.mem_range.1 hk)

def Bl (M : ℕ) (α : ℕ → ℝ) (x : ℝ) : ℝ := ∏ l ∈ Finset.range M, (x - α l) / (x + α l)

structure Test (M : ℕ) (α w : ℕ → ℝ) : Prop where
  half : ∀ l < M, 1 / 2 ≤ α l
  inj : ∀ l < M, ∀ j < M, α l = α j → l = j
  wt : ∀ l < M, w l = (α l + α l) * ∏ j ∈ (Finset.range M).erase l, (α l + α j) / (α l - α j)

def Pr (M : ℕ) (α w : ℕ → ℝ) : H →L[ℝ] H :=
  ∑ l ∈ Finset.range M, (∑ j ∈ Finset.range M, (w l * w j / (α l + α j)) • innerSL ℝ (E (α j))).smulRight (E (α l))
def Co (M : ℕ) (α w : ℕ → ℝ) : H →L[ℝ] H := ContinuousLinearMap.id ℝ H - Pr M α w
def Cf (M : ℕ) (α w u v : ℕ → ℝ) : ℝ :=
  ∑ l ∈ Finset.range M, ∑ j ∈ Finset.range M, w l * w j / (α l + α j) * v j * u l

section
variable {M : ℕ} {α w : ℕ → ℝ}

lemma Co_apply (F : H) : Co M α w F = F - Pr M α w F := rfl
lemma Pr_apply (F : H) : Pr M α w F =
    ∑ l ∈ Finset.range M, (∑ j ∈ Finset.range M, w l * w j / (α l + α j) * ⟪E (α j), F⟫) • E (α l) := by
  simp [Pr]

lemma Test.pos (T : Test M α w) {l : ℕ} (h : l < M) : 0 < α l := by linarith [T.half l h]

open Polynomial in
lemma Test.frac (T : Test M α w) {x : ℝ} (hx : 0 < x) : Bl M α x = 1 - ∑ l ∈ Finset.range M, w l / (x + α l) := by
  have p : ∀ l ∈ Finset.range M, 0 < x + α l := fun l hl => add_pos hx (T.pos (Finset.mem_range.1 hl))
  have inj : InjOn (fun l => -α l) (Finset.range M) := fun l a j b e =>
    T.inj l (Finset.mem_range.1 a) j (Finset.mem_range.1 b) (neg_inj.1 e)
  have e := congrArg (eval x) (Lagrange.eq_interpolate (f := Lagrange.nodal (Finset.range M) α -
    Lagrange.nodal (Finset.range M) fun l => -α l) inj
    ((degree_sub_lt_left (by simp only [Lagrange.degree_nodal]) Lagrange.nodal_ne_zero
      (Lagrange.nodal_monic.trans Lagrange.nodal_monic.symm)).trans_eq Lagrange.degree_nodal))
  --> e : eval x (Lagrange.nodal (Finset.range M) α - Lagrange.nodal (Finset.range M) fun l => -α l) = eval x ((Lagrange.interpolate (Finset.range M) fun l => -α l) fun i => eval (-α i) (Lagrange.nodal (Finset.range M) α - Lagrange.nodal (Finset.range M) fun l => -α l))
  rw [Lagrange.eval_interpolate_not_at_node _ fun l hl => by linarith [p l hl],
    Finset.sum_congr rfl (g := fun l => -(w l / (x + α l)))] at e
  --> e : … = eval x (Lagrange.nodal (Finset.range M) fun l => -α l) * ∑ l ∈ Finset.range M, -(w l / (x + α l))
  · simp only [eval_sub, Lagrange.eval_nodal, sub_neg_eq_add, Finset.sum_neg_distrib] at e
    --> e : ∏ i ∈ Finset.range M, (x - α i) - ∏ x_1 ∈ Finset.range M, (x + α x_1) = (∏ x_1 ∈ Finset.range M, (x + α x_1)) * -∑ x_1 ∈ Finset.range M, w x_1 / (x + α x_1)
    rw [Bl, Finset.prod_div_distrib, div_eq_iff (Finset.prod_pos p).ne']; /-> ⊢ ∏ x_1 ∈ Finset.range M, (x - α x_1) = (1 - …) * ∏ i ∈ Finset.range M, (x + α i) -/ linarith
  --> e : … = eval x (Lagrange.nodal (Finset.range M) fun l => -α l) * ∑ i ∈ Finset.range M, Lagrange.nodalWeight (Finset.range M) (fun l => -α l) i * (x - -α i)⁻¹ * …
  --> ⊢ ∀ x_1 ∈ Finset.range M, Lagrange.nodalWeight (Finset.range M) (fun l => -α l) x_1 * (x - -α x_1)⁻¹ * eval (-α x_1) (Lagrange.nodal (Finset.range M) α - Lagrange.nodal (Finset.range M) fun l => -α l) = -(w x_1 / (x + α x_1))
  intro l hl
  --> l : ℕ;  hl : l ∈ Finset.range M
  --> ⊢ Lagrange.nodalWeight (Finset.range M) (fun l => -α l) l * (x - -α l)⁻¹ * eval (-α l) … = -(w l / (x + α l))
  rw [eval_sub, Lagrange.eval_nodal_at_node (v := fun l => -α l) hl, Lagrange.eval_nodal, Lagrange.nodalWeight,
    T.wt l (Finset.mem_range.1 hl), ← Finset.mul_prod_erase _ _ hl,
    Finset.prod_congr rfl (f := fun j => (α l + α j) / (α l - α j)) (g := fun j => (-α l - α j) * (-α l - -α j)⁻¹),
    Finset.prod_mul_distrib]
  --> ⊢ (∏ j ∈ (Finset.range M).erase l, (-α l - -α j)⁻¹) * (x - -α l)⁻¹ * ((-α l - α l) * ∏ x ∈ (Finset.range M).erase l, (-α l - α x) - 0) = -((α l + α l) * ((∏ x ∈ (Finset.range M).erase l, (-α l - α x)) * ∏ x ∈ (Finset.range M).erase l, (-α l - -α x)⁻¹) / (x + α l))
  · simp only [sub_neg_eq_add]; /-> ⊢ (∏ x ∈ (Finset.range M).erase l, (-α l + α x)⁻¹) * (x + α l)⁻¹ * … = -((α l + α l) * (… * ∏ x ∈ (Finset.range M).erase l, (-α l + α x)⁻¹) / (x + α l)) -/ ring
  --> ⊢ ∀ x ∈ (Finset.range M).erase l, (α l + α x) / (α l - α x) = (-α l - α x) * (-α l - -α x)⁻¹
  · intro j _; rw [← neg_div_neg_eq, div_eq_mul_inv]; /-> j : ℕ;  a✝ : j ∈ (Finset.range M).erase l  ⊢ -(α l + α j) * (-(α l - α j))⁻¹ = (-α l - α j) * (-α l - -α j)⁻¹ -/ congr 1 <;> ring

lemma Test.one (T : Test M α w) {l : ℕ} (h : l < M) : ∑ j ∈ Finset.range M, w j / (α l + α j) = 1 := by
  have := T.frac (T.pos h)
  --> this : Bl M α (α l) = 1 - ∑ l_1 ∈ Finset.range M, w l_1 / (α l + α l_1)
  rw [Bl, Finset.prod_eq_zero (Finset.mem_range.2 h) (by simp)] at this; /-> this : 0 = 1 - ∑ l_1 ∈ Finset.range M, w l_1 / (α l + α l_1) -/ linarith

lemma Test.coef (T : Test M α w) {l : ℕ} (h : l < M) {x : ℝ} (hx : 0 < x) (ne : x ≠ α l) :
    ∑ j ∈ Finset.range M, w l * w j / (α l + α j) * (1 / (α j + x)) = w l * Bl M α x / (x - α l) := by
  rw [T.frac hx]
  --> ⊢ … = w l * (1 - ∑ l ∈ Finset.range M, w l / (x + α l)) / (x - α l)
  conv_rhs => rw [← T.one h, ← Finset.sum_sub_distrib, Finset.mul_sum, Finset.sum_div]
  --> ⊢ … = ∑ i ∈ Finset.range M, w l * (w i / (α l + α i) - w i / (x + α i)) / (x - α l)
  refine sumc fun j hj => ?_
  --> j : ℕ;  hj : j < M
  --> ⊢ w l * w j / (α l + α j) * (1 / (α j + x)) = w l * (w j / (α l + α j) - w j / (x + α j)) / (x - α l)
  have := T.pos h; have := T.pos hj; have := sub_ne_zero.2 ne
  --> this✝¹ : 0 < α l;  this✝ : 0 < α j;  this : x - α l ≠ 0
  field_simp; /-> ⊢ w l * w j * (x + α j) * (x - α l) = w l * w j * (α j + x) * (x + α j - (α l + α j)) -/ ring

lemma Test.Pr_E (T : Test M α w) {x : ℝ} (hx : 0 < x) (ne : ∀ l < M, x ≠ α l) :
    Pr M α w (E x) = ∑ l ∈ Finset.range M, (w l * Bl M α x / (x - α l)) • E (α l) := by
  rw [Pr_apply]
  --> ⊢ ∑ l ∈ Finset.range M, (∑ j ∈ Finset.range M, w l * w j / (α l + α j) * ⟪E (α j), E x⟫) • E (α l) = …
  refine sumc fun l hl => ?_
  --> l : ℕ;  hl : l < M
  --> ⊢ (∑ j ∈ Finset.range M, w l * w j / (α l + α j) * ⟪E (α j), E x⟫) • E (α l) = (w l * Bl M α x / (x - α l)) • E (α l)
  rw [← T.coef hl hx (ne l hl)]; congr 1
  --> ⊢ ∑ j ∈ Finset.range M, … = ∑ j ∈ Finset.range M, w l * w j / (α l + α j) * (1 / (α j + x))
  exact sumc fun j hj => by rw [E_inner (T.pos hj) hx]

lemma Test.mom (T : Test M α w) (F : H) {i : ℕ} (hi : i < M) : ⟪E (α i), Pr M α w F⟫ = ⟪E (α i), F⟫ := by
  have key : ∀ m : ℕ → ℝ, ∑ l ∈ Finset.range M, (∑ j ∈ Finset.range M, w l * w j / (α l + α j) * m j) * (1 / (α i + α l)) =
      (∑ l ∈ Finset.range M, w i * w l / (α i + α l) * (1 / (α l + α i))) * m i := fun m => by
    --> m : ℕ → ℝ
    --> ⊢ ∑ l ∈ Finset.range M, (∑ j ∈ Finset.range M, w l * w j / (α l + α j) * m j) * (1 / (α i + α l)) = (∑ l ∈ Finset.range M, w i * w l / (α i + α l) * (1 / (α l + α i))) * m i
    rw [← Finset.sum_eq_single_of_mem (f := fun j => (∑ l ∈ Finset.range M, w j * w l / (α j + α l) * (1 / (α l + α i))) * m j)
      i (Finset.mem_range.2 hi)]
    --> ⊢ … = ∑ x ∈ Finset.range M, (∑ l ∈ Finset.range M, w x * w l / (α x + α l) * (1 / (α l + α i))) * m x
    · simp only [Finset.sum_mul]; rw [Finset.sum_comm]
      --> ⊢ ∑ y ∈ Finset.range M, ∑ x ∈ Finset.range M, w x * w y / (α x + α y) * m y * (1 / (α i + α x)) = ∑ x ∈ Finset.range M, ∑ i_1 ∈ Finset.range M, w x * w i_1 / (α x + α i_1) * (1 / (α i_1 + α i)) * m x
      exact sumc fun _ _ => sumc fun _ _ => by ring
    --> ⊢ ∀ b ∈ Finset.range M, b ≠ i → (∑ l ∈ Finset.range M, w b * w l / (α b + α l) * (1 / (α l + α i))) * m b = 0
    · intro j hj ne
      --> j : ℕ;  hj : j ∈ Finset.range M;  ne : j ≠ i
      --> ⊢ (∑ l ∈ Finset.range M, w j * w l / (α j + α l) * (1 / (α l + α i))) * m j = 0
      have hj := Finset.mem_range.1 hj
      --> hj : j < M
      rw [T.coef hj (T.pos hi) fun e => ne (T.inj _ hj _ hi e.symm), T.frac (T.pos hi), T.one hi]; /-> ⊢ w j * (1 - 1) / (α i - α j) * m j = 0 -/ simp
  have k1 := key fun _ => 1
  --> k1 : ∑ l ∈ Finset.range M, (∑ j ∈ Finset.range M, w l * w j / (α l + α j) * 1) * (1 / (α i + α l)) = (∑ l ∈ Finset.range M, w i * w l / (α i + α l) * (1 / (α l + α i))) * 1
  rw [sumc (g := fun l => w l / (α i + α l)) fun l hl => by
    --> l : ℕ;  hl : l < M
    --> ⊢ (∑ j ∈ Finset.range M, w l * w j / (α l + α j) * 1) * (1 / (α i + α l)) = w l / (α i + α l)
    simp only [mul_one, mul_div_assoc, ← Finset.mul_sum, T.one hl]; ring, T.one hi, mul_one] at k1
  --> k1 : 1 = ∑ l ∈ Finset.range M, w i * w l / (α i + α l) * (1 / (α l + α i))
  have k2 := key fun j => ⟪E (α j), F⟫
  --> k2 : ∑ l ∈ Finset.range M, (∑ j ∈ Finset.range M, w l * w j / (α l + α j) * ⟪E (α j), F⟫) * (1 / (α i + α l)) = (∑ l ∈ Finset.range M, w i * w l / (α i + α l) * (1 / (α l + α i))) * ⟪E (α i), F⟫
  rw [← k1, one_mul] at k2
  --> k2 : … = ⟪E (α i), F⟫
  rw [← k2, Pr_apply, inner_sum]
  --> ⊢ ∑ i_1 ∈ Finset.range M, ⟪E (α i), (∑ j ∈ Finset.range M, w i_1 * w j / (α i_1 + α j) * ⟪E (α j), F⟫) • E (α i_1)⟫ = ∑ l ∈ Finset.range M, (∑ j ∈ Finset.range M, w l * w j / (α l + α j) * ⟪E (α j), F⟫) * (1 / (α i + α l))
  exact sumc fun l hl => by rw [real_inner_smul_right, E_inner (T.pos hi) (T.pos hl)]

lemma Pr_inner (F G : H) : ⟪Pr M α w F, G⟫ = Cf M α w (fun l => ⟪E (α l), G⟫) fun l => ⟪E (α l), F⟫ := by
  simp only [Pr_apply, sum_inner, real_inner_smul_left, Cf, Finset.sum_mul]

lemma Test.norms (T : Test M α w) (F : H) (m : ℕ → ℝ) (h : ∀ l < M, ⟪E (α l), F⟫ = m l) :
    ‖Pr M α w F‖ ^ 2 = Cf M α w m m ∧ ‖Co M α w F‖ ^ 2 = ⟪F, F⟫ - Cf M α w m m := by
  have a : ‖Pr M α w F‖ ^ 2 = Cf M α w m m := by
    rw [← real_inner_self_eq_norm_sq, Pr_inner]
    --> ⊢ (Cf M α w (fun l => ⟪E (α l), (Pr M α w) F⟫) fun l => ⟪E (α l), F⟫) = Cf M α w m m
    exact sumc fun l hl => sumc fun j hj => by simp only [T.mom F hl, h l hl, h j hj]
  have b : ⟪Pr M α w F, F⟫ = Cf M α w m m := by
    rw [Pr_inner]; /-> ⊢ (Cf M α w (fun l => ⟪E (α l), F⟫) fun l => ⟪E (α l), F⟫) = Cf M α w m m -/ exact sumc fun l hl => sumc fun j hj => by simp only [h l hl, h j hj]
  refine ⟨a, ?_⟩
  --> ⊢ ‖(Co M α w) F‖ ^ 2 = ⟪F, F⟫ - Cf M α w m m
  rw [Co_apply, norm_sub_sq_real, a, real_inner_comm, b, real_inner_self_eq_norm_sq]; /-> ⊢ ‖F‖ ^ 2 - 2 * Cf M α w m m + Cf M α w m m = ‖F‖ ^ 2 - Cf M α w m m -/ ring

lemma Test.gram (T : Test M α w) (e : ℕ → ℝ) : ‖∑ l ∈ Finset.range M, e l • E (α l)‖ ^ 2 =
    ∑ l ∈ Finset.range M, ∑ j ∈ Finset.range M, e l * e j / (α l + α j) := by
  rw [← real_inner_self_eq_norm_sq, sum_inner]
  --> ⊢ ∑ i ∈ Finset.range M, ⟪e i • E (α i), ∑ l ∈ Finset.range M, e l • E (α l)⟫ = …
  refine sumc fun l hl => ?_
  --> l : ℕ;  hl : l < M
  --> ⊢ ⟪e l • E (α l), ∑ l ∈ Finset.range M, e l • E (α l)⟫ = ∑ j ∈ Finset.range M, e l * e j / (α l + α j)
  rw [inner_sum]
  --> ⊢ ∑ i ∈ Finset.range M, ⟪e l • E (α l), e i • E (α i)⟫ = ∑ j ∈ Finset.range M, e l * e j / (α l + α j)
  exact sumc fun j hj => by
    --> j : ℕ;  hj : j < M  ⊢ ⟪e l • E (α l), e j • E (α j)⟫ = e l * e j / (α l + α j)
    rw [real_inner_smul_left, real_inner_smul_right, E_inner (T.pos hl) (T.pos hj)]; /-> ⊢ e l * (e j * (1 / (α l + α j))) = e l * e j / (α l + α j) -/ ring

lemma Test.Pr_norm (T : Test M α w) (F : H) (R e : ℕ → ℝ) {η : ℝ} (h : ∀ l < M, |⟪E (α l), F⟫ - R l| ≤ η) :
    ‖Pr M α w F‖ ≤ √(∑ l ∈ Finset.range M, ∑ j ∈ Finset.range M, e l * e j / (α l + α j)) +
      ∑ l ∈ Finset.range M, (|w l * R l - e l| + |w l| * η) := by
  have a : ‖Pr M α w F‖ = ‖∑ l ∈ Finset.range M, (e l + (w l * ⟪E (α l), F⟫ - e l)) • E (α l)‖ := by
    rw [← sq_eq_sq₀ (norm_nonneg _) (norm_nonneg _), T.gram, (T.norms F _ fun _ _ => rfl).1]
    --> ⊢ (Cf M α w (fun x => ⟪E (α x), F⟫) fun x => ⟪E (α x), F⟫) = ∑ l ∈ Finset.range M, ∑ j ∈ Finset.range M, (e l + (w l * ⟪E (α l), F⟫ - e l)) * (e j + (w j * ⟪E (α j), F⟫ - e j)) / (α l + α j)
    exact sumc fun _ _ => sumc fun _ _ => by ring
  rw [a, ← T.gram, sqrt_sq (norm_nonneg _)]
  --> ⊢ ‖∑ l ∈ Finset.range M, (e l + (w l * ⟪E (α l), F⟫ - e l)) • E (α l)‖ ≤ ‖∑ l ∈ Finset.range M, e l • E (α l)‖ + …
  simp only [add_smul, Finset.sum_add_distrib (f := fun l => e l • E (α l))]
  --> ⊢ ‖∑ x ∈ Finset.range M, e x • E (α x) + ∑ x ∈ Finset.range M, (w x * ⟪E (α x), F⟫ - e x) • E (α x)‖ ≤ ‖∑ x ∈ Finset.range M, e x • E (α x)‖ + …
  refine norm_add_le_of_le le_rfl ((norm_comb _ fun l hl => E_norm (T.half l hl)).trans ?_)
  --> ⊢ (∑ k ∈ Finset.range M, |w k * ⟪E (α k), F⟫ - e k|) * 1 ≤ ∑ l ∈ Finset.range M, (|w l * R l - e l| + |w l| * η)
  rw [mul_one]
  --> ⊢ ∑ k ∈ Finset.range M, |w k * ⟪E (α k), F⟫ - e k| ≤ ∑ l ∈ Finset.range M, (|w l * R l - e l| + |w l| * η)
  refine Finset.sum_le_sum fun l hl => ?_
  --> l : ℕ;  hl : l ∈ Finset.range M  ⊢ |w l * ⟪E (α l), F⟫ - e l| ≤ |w l * R l - e l| + |w l| * η
  rw [show w l * ⟪E (α l), F⟫ - e l = w l * R l - e l + w l * (⟪E (α l), F⟫ - R l) by ring]
  --> ⊢ |w l * R l - e l + w l * (⟪E (α l), F⟫ - R l)| ≤ |w l * R l - e l| + |w l| * η
  refine (abs_add_le _ _).trans ?_
  --> ⊢ |w l * R l - e l| + |w l * (⟪E (α l), F⟫ - R l)| ≤ |w l * R l - e l| + |w l| * η
  rw [abs_mul]; gcongr; /-> ⊢ |⟪E (α l), F⟫ - R l| ≤ η -/ exact h l (Finset.mem_range.1 hl)

lemma Test.defects (T : Test M α w) {x : ℝ} (hx : 0 < x) :
    ‖Co M α w (E x)‖ ^ 2 = Bl M α x ^ 2 / (2 * x) ∧ ‖Co M α w (En 1 x)‖ ^ 2 =
      ((∑ l ∈ Finset.range M, w l * (1 / (α l + x) ^ 2) - Bl M α x / (2 * x)) ^ 2 + (Bl M α x / (2 * x)) ^ 2) / (2 * x) := by
  have sy : ∀ u v, Cf M α w u v = Cf M α w v u := fun u v => by
    --> u v : ℕ → ℝ  ⊢ Cf M α w u v = Cf M α w v u
    rw [Cf, Finset.sum_comm]; /-> ⊢ ∑ y ∈ Finset.range M, ∑ x ∈ Finset.range M, w x * w y / (α x + α y) * v y * u x = Cf M α w v u -/ exact sumc fun _ _ => sumc fun _ _ => by ring
  let u := fun (n : ℕ) l => 1 / (α l + x) ^ n
  have one : ∀ v, Cf M α w v (u 0) = ∑ l ∈ Finset.range M, w l * v l := fun v => sumc fun l hl => by
    --> v : ℕ → ℝ;  l : ℕ;  hl : l < M
    --> ⊢ ∑ j ∈ Finset.range M, w l * w j / (α l + α j) * u 0 j * v l = w l * v l
    simp only [u, pow_zero, div_one, mul_one, mul_div_assoc, ← Finset.sum_mul, ← Finset.mul_sum, T.one hl]
  have ly : ∀ n m, Cf M α w (u (n + 1)) (u (m + 1)) = (Cf M α w (u n) (u (m + 1)) + Cf M α w (u (n + 1)) (u m) -
      (∑ l ∈ Finset.range M, w l * u (n + 1) l) * ∑ l ∈ Finset.range M, w l * u (m + 1) l) / (2 * x) := fun n m => by
    --> n m : ℕ
    --> ⊢ Cf M α w (u (n + 1)) (u (m + 1)) = (Cf M α w (u n) (u (m + 1)) + Cf M α w (u (n + 1)) (u m) - (∑ l ∈ Finset.range M, w l * u (n + 1) l) * ∑ l ∈ Finset.range M, w l * u (m + 1) l) / (2 * x)
    simp only [Cf, Finset.sum_mul_sum, ← Finset.sum_add_distrib, ← Finset.sum_sub_distrib, Finset.sum_div]
    --> ⊢ ∑ l ∈ Finset.range M, ∑ j ∈ Finset.range M, w l * w j / (α l + α j) * u (m + 1) j * u (n + 1) l = ∑ x_1 ∈ Finset.range M, ∑ i ∈ Finset.range M, (w x_1 * w i / (α x_1 + α i) * u (m + 1) i * u n x_1 + w x_1 * w i / (α x_1 + α i) * u m i * u (n + 1) x_1 - w x_1 * u (n + 1) x_1 * (w i * u (m + 1) i)) / (2 * x)
    refine sumc fun l hl => sumc fun j hj => ?_
    --> l : ℕ;  hl : l < M;  j : ℕ;  hj : j < M
    --> ⊢ … = (w l * w j / (α l + α j) * u (m + 1) j * u n l + w l * w j / (α l + α j) * u m j * u (n + 1) l - w l * u (n + 1) l * (w j * u (m + 1) j)) / (2 * x)
    have := T.pos hl; have := T.pos hj
    --> this✝ : 0 < α l;  this : 0 < α j
    simp only [u, pow_succ]; field_simp; /-> ⊢ w l * w j * x * 2 = w l * w j * (α l + x + (α j + x) - (α l + α j)) -/ ring
  have b : Bl M α x = 1 - ∑ l ∈ Finset.range M, w l * u 1 l := by
    rw [T.frac hx]; congr 1; /-> ⊢ ∑ l ∈ Finset.range M, w l / (x + α l) = ∑ l ∈ Finset.range M, w l * u 1 l -/ exact sumc fun _ _ => by simp only [u]; /-> x✝ : x✝¹ < M  ⊢ w x✝¹ / (x + α x✝¹) = w x✝¹ * (1 / (α x✝¹ + x) ^ 1) -/ ring
  have l0 := ly 0 0; have l1 := ly 0 1; have l2 := ly 1 1
  --> l0 : Cf M α w (u (0 + 1)) (u (0 + 1)) = (Cf M α w (u 0) (u (0 + 1)) + Cf M α w (u (0 + 1)) (u 0) - (∑ l ∈ Finset.range M, w l * u (0 + 1) l) * ∑ l ∈ Finset.range M, w l * u (0 + 1) l) / (2 * x)
  --> l1 : Cf M α w (u (0 + 1)) (u (1 + 1)) = (Cf M α w (u 0) (u (1 + 1)) + Cf M α w (u (0 + 1)) (u 1) - (∑ l ∈ Finset.range M, w l * u (0 + 1) l) * ∑ l ∈ Finset.range M, w l * u (1 + 1) l) / (2 * x)
  --> l2 : Cf M α w (u (1 + 1)) (u (1 + 1)) = (Cf M α w (u 1) (u (1 + 1)) + Cf M α w (u (1 + 1)) (u 1) - (∑ l ∈ Finset.range M, w l * u (1 + 1) l) * ∑ l ∈ Finset.range M, w l * u (1 + 1) l) / (2 * x)
  simp only [Nat.reduceAdd] at l0 l1 l2
  --> l0 : Cf M α w (u 1) (u 1) = (Cf M α w (u 0) (u 1) + Cf M α w (u 1) (u 0) - (∑ x ∈ Finset.range M, w x * u 1 x) * ∑ x ∈ Finset.range M, w x * u 1 x) / (2 * x)
  --> l1 : Cf M α w (u 1) (u 2) = (Cf M α w (u 0) (u 2) + Cf M α w (u 1) (u 1) - (∑ x ∈ Finset.range M, w x * u 1 x) * ∑ x ∈ Finset.range M, w x * u 2 x) / (2 * x)
  --> l2 : Cf M α w (u 2) (u 2) = (Cf M α w (u 1) (u 2) + Cf M α w (u 2) (u 1) - (∑ x ∈ Finset.range M, w x * u 2 x) * ∑ x ∈ Finset.range M, w x * u 2 x) / (2 * x)
  rw [sy (u 0), one] at l0 l1
  --> l0 : Cf M α w (u 1) (u 1) = (∑ l ∈ Finset.range M, w l * u 1 l + ∑ l ∈ Finset.range M, w l * u 1 l - …) / (2 * x)
  --> l1 : Cf M α w (u 1) (u 2) = (∑ l ∈ Finset.range M, w l * u 2 l + Cf M α w (u 1) (u 1) - …) / (2 * x)
  rw [sy (u 2) (u 1), l1, l0] at l2
  constructor
  --> ⊢ ‖(Co M α w) (E x)‖ ^ 2 = Bl M α x ^ 2 / (2 * x)
  · rw [(T.norms _ (u 1) fun l hl => by simp only [u, E_inner (T.pos hl) hx, pow_one]).2, E_inner hx hx, l0, b]
    --> ⊢ 1 / (x + x) - (∑ l ∈ Finset.range M, w l * u 1 l + ∑ l ∈ Finset.range M, w l * u 1 l - (∑ x ∈ Finset.range M, w x * u 1 x) * ∑ x ∈ Finset.range M, w x * u 1 x) / (2 * x) = (1 - ∑ l ∈ Finset.range M, w l * u 1 l) ^ 2 / (2 * x)
    field_simp; /-> ⊢ 2 - ((1 + 1) * ∑ x ∈ Finset.range M, w x * u 1 x) * (1 + 1 - ∑ x ∈ Finset.range M, w x * u 1 x) = (1 + 1) * (1 - ∑ x ∈ Finset.range M, w x * u 1 x) ^ 2 -/ ring
  --> ⊢ ‖(Co M α w) (En 1 x)‖ ^ 2 = ((∑ l ∈ Finset.range M, w l * (1 / (α l + x) ^ 2) - Bl M α x / (2 * x)) ^ 2 + (Bl M α x / (2 * x)) ^ 2) / (2 * x)
  · rw [(T.norms _ (u 2) fun l hl => E_inner1 (T.pos hl) hx).2, En_inner 1 1 hx hx, l2, b]
    change _ = ((∑ l ∈ Finset.range M, w l * u 2 l - _) ^ 2 + _) / _
    norm_num [Nat.factorial]; field_simp; ring

lemma Test.Co_E (T : Test M α w) {x : ℝ} (hx : 1 / 2 ≤ x) : ‖Co M α w (E x)‖ ≤ |Bl M α x| := by
  refine le_of_sq_le_sq ?_ (abs_nonneg _)
  --> ⊢ ‖(Co M α w) (E x)‖ ^ 2 ≤ |Bl M α x| ^ 2
  rw [(T.defects (by linarith)).1, sq_abs]; /-> ⊢ Bl M α x ^ 2 / (2 * x) ≤ Bl M α x ^ 2 -/ exact div_le_self (sq_nonneg _) (by linarith)

lemma Test.Co_E1 (T : Test M α w) {x U : ℝ} (hx : 1 / 2 ≤ x) (U0 : 0 ≤ U) (far : ∀ l < M, 1 ≤ |x - α l| * U) :
    ‖Co M α w (En 1 x)‖ ≤ |Bl M α x| * (2 + 2 * M * U) := by
  have x0 : 0 < x := by linarith
  have : ∀ m ≤ M, ∃ d, HasDerivAt (Bl m α) d x ∧ |d| ≤ |Bl m α x| * (2 * m * U) := by
    intro m; induction m with
    --> ⊢ 0 ≤ M → ∃ d, HasDerivAt (Bl 0 α) d x ∧ |d| ≤ |Bl 0 α x| * (2 * ↑0 * U)
    | zero => exact fun _ => ⟨0, by unfold Bl; simpa using hasDerivAt_const x (1 : ℝ), by simp⟩
    | succ m ih =>
      --> m : ℕ;  ih : m ≤ M → ∃ d, HasDerivAt (Bl m α) d x ∧ |d| ≤ |Bl m α x| * (2 * ↑m * U)
      --> ⊢ m + 1 ≤ M → ∃ d, HasDerivAt (Bl (m + 1) α) d x ∧ |d| ≤ |Bl (m + 1) α x| * (2 * ↑(m + 1) * U)
      intro hm
      --> hm : m + 1 ≤ M
      obtain ⟨d, a, b⟩ := ih (by omega)
      --> d : ℝ;  a : HasDerivAt (Bl m α) d x;  b : |d| ≤ |Bl m α x| * (2 * ↑m * U)
      have p := T.pos hm; have q := add_pos x0 p
      --> p : 0 < α m;  q : 0 < x + α m
      have e : Bl (m + 1) α = fun x => Bl m α x * ((x - α m) / (x + α m)) := funext fun x => Finset.prod_range_succ _ _
      have f : HasDerivAt (fun x => (x - α m) / (x + α m)) (2 * α m / (x + α m) ^ 2) x :=
        (((hasDerivAt_id' x).sub_const _).fun_div ((hasDerivAt_id' x).add_const _) q.ne').congr_deriv (by ring)
      have g : |2 * α m / (x + α m) ^ 2| ≤ |(x - α m) / (x + α m)| * (2 * U) := by
        rw [abs_of_pos (by positivity), abs_div, abs_of_pos q]
        --> ⊢ 2 * α m / (x + α m) ^ 2 ≤ |x - α m| / (x + α m) * (2 * U)
        field_simp; /-> ⊢ α m ≤ (x + α m) * |x - α m| * U -/ nlinarith [far m hm]
      rw [e]
      --> ⊢ ∃ d, HasDerivAt (fun x => Bl m α x * ((x - α m) / (x + α m))) d x ∧ |d| ≤ |(fun x => Bl m α x * ((x - α m) / (x + α m))) x| * (2 * ↑(m + 1) * U)
      refine ⟨_, a.fun_mul f, (abs_add_le _ _).trans ?_⟩
      --> ⊢ |d * ((x - α m) / (x + α m))| + |Bl m α x * (2 * α m / (x + α m) ^ 2)| ≤ …
      simp only [abs_mul]; push_cast
      --> ⊢ |d| * |(x - α m) / (x + α m)| + |Bl m α x| * |2 * α m / (x + α m) ^ 2| ≤ |Bl m α x| * |(x - α m) / (x + α m)| * (2 * (↑m + 1) * U)
      linarith [mul_le_mul_of_nonneg_right b (abs_nonneg ((x - α m) / (x + α m))),
        mul_le_mul_of_nonneg_left g (abs_nonneg (Bl m α x))]
  obtain ⟨d, a, b⟩ := this M le_rfl
  --> d : ℝ;  a : HasDerivAt (Bl M α) d x;  b : |d| ≤ |Bl M α x| * (2 * ↑M * U)
  have a' : HasDerivAt (Bl M α) (∑ l ∈ Finset.range M, w l * (1 / (α l + x) ^ 2)) x := by
    refine (((HasDerivAt.fun_sum fun l (hl : l ∈ Finset.range M) => (hasDerivAt_const x (w l)).fun_div ((hasDerivAt_id' x).add_const (α l))
      (add_pos x0 (T.pos (Finset.mem_range.1 hl))).ne').const_sub 1).congr_deriv ?_).congr_of_eventuallyEq
      ((lt_mem_nhds x0).mono fun y hy => T.frac hy)
    --> ⊢ -∑ i ∈ Finset.range M, (0 * (x + α i) - w i * 1) / (x + α i) ^ 2 = ∑ l ∈ Finset.range M, w l * (1 / (α l + x) ^ 2)
    rw [← Finset.sum_neg_distrib]; /-> ⊢ ∑ x_1 ∈ Finset.range M, -((0 * (x + α x_1) - w x_1 * 1) / (x + α x_1) ^ 2) = … -/ exact sumc fun _ _ => by ring
  refine le_of_sq_le_sq ?_ (by positivity)
  --> ⊢ ‖(Co M α w) (En 1 x)‖ ^ 2 ≤ (|Bl M α x| * (2 + 2 * ↑M * U)) ^ 2
  rw [(T.defects x0).2, a'.unique a]
  --> ⊢ ((d - Bl M α x / (2 * x)) ^ 2 + (Bl M α x / (2 * x)) ^ 2) / (2 * x) ≤ (|Bl M α x| * (2 + 2 * ↑M * U)) ^ 2
  refine (div_le_self (by positivity) (by linarith)).trans ?_
  --> ⊢ (d - Bl M α x / (2 * x)) ^ 2 + (Bl M α x / (2 * x)) ^ 2 ≤ (|Bl M α x| * (2 + 2 * ↑M * U)) ^ 2
  have c : |Bl M α x / (2 * x)| ≤ |Bl M α x| := by
    rw [abs_div]; /-> ⊢ |Bl M α x| / |2 * x| ≤ |Bl M α x| -/ exact div_le_self (abs_nonneg _) (by rw [abs_of_pos] <;> linarith)
  generalize Bl M α x / (2 * x) = t at *
  --> t : ℝ;  c : |t| ≤ |Bl M α x|  ⊢ (d - t) ^ 2 + t ^ 2 ≤ (|Bl M α x| * (2 + 2 * ↑M * U)) ^ 2
  calc _ ≤ (|d - t| + |t|) ^ 2 := by rw [add_sq, sq_abs, sq_abs]; /-> ⊢ (d - t) ^ 2 + t ^ 2 ≤ (d - t) ^ 2 + 2 * |d - t| * |t| + t ^ 2 -/ linarith [mul_nonneg (abs_nonneg (d - t)) (abs_nonneg t)]
    _ ≤ _ := by gcongr; /-> ⊢ |d - t| + |t| ≤ |Bl M α x| * (2 + 2 * ↑M * U) -/ linarith [abs_sub d t]
end

/-! ## The operators map an exponential almost to a finite sum of exponentials -/

def Rep (F : H) (f : ℝ → ℝ) : Prop := ∀ᵐ a ∂μ, F a = f a

section
variable {F G : H} {f g : ℝ → ℝ}
lemma Rep.add (a : Rep F f) (b : Rep G g) : Rep (F + G) fun x => f x + g x := by
  filter_upwards [a, b, Lp.coeFn_add F G] with x a b c; /-> x : ℝ;  a : ↑↑F x = f x;  b : ↑↑G x = g x;  c : ↑↑(F + G) x = (↑↑F + ↑↑G) x  ⊢ ↑↑(F + G) x = f x + g x -/ rw [c, Pi.add_apply, a, b]
lemma Rep.sub (a : Rep F f) (b : Rep G g) : Rep (F - G) fun x => f x - g x := by
  filter_upwards [a, b, Lp.coeFn_sub F G] with x a b c; /-> x : ℝ;  a : ↑↑F x = f x;  b : ↑↑G x = g x;  c : ↑↑(F - G) x = (↑↑F - ↑↑G) x  ⊢ ↑↑(F - G) x = f x - g x -/ rw [c, Pi.sub_apply, a, b]
lemma Rep.smul (a : Rep F f) (t : ℝ) : Rep (t • F) fun x => t * f x := by
  filter_upwards [a, Lp.coeFn_smul t F] with x a c; /-> x : ℝ;  a : ↑↑F x = f x;  c : ↑↑(t • F) x = (t • ↑↑F) x  ⊢ ↑↑(t • F) x = t * f x -/ rw [c, Pi.smul_apply, a, smul_eq_mul]
lemma Rep.sum {n : ℕ} {F : ℕ → H} {f : ℕ → ℝ → ℝ} (c : ℕ → ℝ) (h : ∀ k < n, Rep (F k) (f k)) :
    Rep (∑ k ∈ Finset.range n, c k • F k) fun x => ∑ k ∈ Finset.range n, c k * f k x := by
  induction n with
  --> h : ∀ k < 0, Rep (F k) (f k)
  --> ⊢ Rep (∑ k ∈ Finset.range 0, c k • F k) fun x => ∑ k ∈ Finset.range 0, c k * f k x
  | zero => simp only [Finset.sum_range_zero]; /-> ⊢ Rep 0 fun x => 0 -/ exact Lp.coeFn_zero ℝ 2 μ
  | succ n ih =>
    --> ih : (∀ k < n, Rep (F k) (f k)) → Rep (∑ k ∈ Finset.range n, c k • F k) fun x => ∑ k ∈ Finset.range n, c k * f k x
    --> h : ∀ k < n + 1, Rep (F k) (f k)
    --> ⊢ Rep (∑ k ∈ Finset.range (n + 1), c k • F k) fun x => ∑ k ∈ Finset.range (n + 1), c k * f k x
    simp only [Finset.sum_range_succ]
    --> ⊢ Rep (∑ k ∈ Finset.range n, c k • F k + c n • F n) fun x => ∑ k ∈ Finset.range n, c k * f k x + c n * f n x
    exact (ih fun k hk => h k (by omega)).add ((h n (by omega)).smul _)
lemma repE {γ : ℝ} (h : 0 < γ) : Rep (E γ) fun a => exp (-γ * a) := E_ae h

lemma norm_of_decay {c : ℝ} (c0 : 0 ≤ c) (h : ∀ᵐ a ∂μ, |F a| ≤ c * exp (-(1 / 4) * a)) : ‖F‖ ≤ 2 * c := by
  have q : (0 : ℝ) < 1 / 4 := by norm_num
  have : ‖E (1 / 4)‖ ≤ 2 := le_of_sq_le_sq (by rw [← real_inner_self_eq_norm_sq, E_inner q q]; norm_num) two_pos.le
  refine (Lp.norm_le_mul_norm_of_ae_le_mul (c := c) (g := E (1 / 4)) ?_).trans (by nlinarith)
  --> ⊢ ∀ᵐ (x : ℝ) ∂μ, ‖↑↑F x‖ ≤ c * ‖↑↑(E (1 / 4)) x‖
  filter_upwards [h, E_ae q] with a x y
  --> a : ℝ;  x : |↑↑F a| ≤ c * rexp (-(1 / 4) * a);  y : ↑↑(E (1 / 4)) a = rexp (-(1 / 4) * a)
  --> ⊢ ‖↑↑F a‖ ≤ c * ‖↑↑(E (1 / 4)) a‖
  rwa [y, Real.norm_of_nonneg (exp_pos _).le]

lemma Rep.near {c : ℝ} (r : Rep G g) (c0 : 0 ≤ c) (m : Measurable f)
    (h : ∀ a, 0 < a → |f a - g a| ≤ c * exp (-(1 / 4) * a)) : ∃ L, Rep L f ∧ ‖L - G‖ ≤ 2 * c := by
  have : MemLp (fun a => f a - G a) 2 μ :=
    (Lp.memLp (E (1 / 4))).of_le_mul (c := c) (m.sub (measH G)).aestronglyMeasurable (by
      --> ⊢ ∀ᵐ (x : ℝ) ∂μ, ‖f x - ↑↑G x‖ ≤ c * ‖↑↑(E (1 / 4)) x‖
      filter_upwards [r, ae_pos, E_ae (γ := 1 / 4) (by norm_num)] with a x y z
      --> a : ℝ;  x : ↑↑G a = g a;  y : 0 < a;  z : ↑↑(E (1 / 4)) a = rexp (-(1 / 4) * a)
      --> ⊢ ‖f a - ↑↑G a‖ ≤ c * ‖↑↑(E (1 / 4)) a‖
      rw [x, z, Real.norm_of_nonneg (exp_pos _).le]; /-> ⊢ ‖f a - g a‖ ≤ c * rexp (-(1 / 4) * a) -/ exact h a y)
  have e : Rep (toL f) f := toL_ae ((this.add (Lp.memLp G)).ae_eq (ae_of_all _ fun a => by simp))
  refine ⟨_, e, norm_of_decay c0 ?_⟩
  --> ⊢ ∀ᵐ (a : ℝ) ∂μ, |↑↑(toL f - G) a| ≤ c * rexp (-(1 / 4) * a)
  filter_upwards [e.sub r, ae_pos] with a x y
  --> a : ℝ;  x : ↑↑(toL f - G) a = f a - g a;  y : 0 < a
  rw [x]; /-> ⊢ |f a - g a| ≤ c * rexp (-(1 / 4) * a) -/ exact h a y

lemma HasI.near {c d : ℝ} (h : HasI g c) (m : Measurable f) (e : ∀ b, 0 < b → |f b - g b| ≤ d * exp (-(1 / 4) * b)) :
    Integrable f μ ∧ |(∫ b, f b ∂μ) - c| ≤ 4 * d := by
  have k := (hasI_exp (γ := 1 / 4) (by norm_num)).mul d
  --> k : HasI (fun x => d * rexp (-(1 / 4) * x)) (d * (1 / (1 / 4)))
  have i : Integrable (fun b => f b - g b) μ := k.1.mono' (m.aestronglyMeasurable.sub h.1.1) (ae_pos.mono e)
  have j : Integrable f μ := (i.add h.1).congr (ae_of_all _ fun a => by simp)
  refine ⟨j, ?_⟩
  --> ⊢ |∫ (b : ℝ), f b ∂μ - c| ≤ 4 * d
  rw [← h.2, ← integral_sub j h.1]
  --> ⊢ |∫ (a : ℝ), f a - g a ∂μ| ≤ 4 * d
  exact (norm_integral_le_of_norm_le (f := fun b => f b - g b) k.1 (ae_pos.mono e)).trans (by rw [k.2]; /-> ⊢ d * (1 / (1 / 4)) ≤ 4 * d -/ linarith)
end

lemma mvt01 {f f' : ℝ → ℝ} {ε y : ℝ} (d : ∀ y ∈ Icc (0 : ℝ) 1, HasDerivAt f (f' y) y) (b : ∀ y ∈ Icc (0 : ℝ) 1, |f' y| ≤ ε)
    (hy : y ∈ Icc (0 : ℝ) 1) : |f y - f 0| ≤ ε :=
  (norm_image_sub_le_of_norm_deriv_le_segment' (fun y h => (d y h).hasDerivWithinAt)
    (fun y h => b y (Ico_subset_Icc_self h)) y hy).trans
    (mul_le_of_le_one_right ((abs_nonneg _).trans (b y hy)) (by linarith [hy.2]))

def ApxH (J : ℕ) (h : ℕ → ℝ) (ε : ℝ) : Prop := ∀ y ∈ Icc (0 : ℝ) 1, |1 / (1 + y) - ∑ n ∈ Finset.range J, h n * y ^ n| ≤ ε
def ApxK (C : ℝ) (J : ℕ) (p : ℕ → ℝ) (ε : ℝ) : Prop :=
  ∀ y ∈ Icc (0 : ℝ) 1, |1 / √((1 + y) ^ 2 - 4 * C * y) - ∑ n ∈ Finset.range J, p n * y ^ n| ≤ ε

def zz (n : ℕ) : ℝ := 2 * n + 1
lemma zz_ge (n : ℕ) : 1 ≤ zz n := by simp [zz]
lemma zz_pos (n : ℕ) : 0 < zz n := by linarith [zz_ge n]
def tt (J : ℕ) (h : ℕ → ℝ) (x : ℝ) : ℝ := ∑ n ∈ Finset.range J, h n / (x + (n + 1))
def Lm (J : ℕ) (h : ℕ → ℝ) (β : ℝ) : H := (2 : ℝ) • En 1 β - (2 * (tt J h 0 + tt J h β)) • E β +
  ∑ n ∈ Finset.range J, (2 * (h n / (0 + (n + 1)) + h n / (β + (n + 1)))) • E (β + 2 * (n + 1))
def Km (J : ℕ) (p : ℕ → ℝ) (β : ℝ) : H :=
  ∑ n ∈ Finset.range J, (4 * zz n * p n / (zz n ^ 2 - β ^ 2)) • (E β - E (zz n))

lemma exp_unit {t : ℝ} (h : 0 ≤ t) : exp (-t) ∈ Icc (0 : ℝ) 1 := ⟨(exp_pos _).le, exp_le_one_iff.2 (by linarith)⟩
lemma exp_Wt (β : ℝ) : Wt fun b => exp (-β * b) := ⟨by fun_prop, fun _ _ => exp_pos _⟩

lemma exp_deriv {γ : ℝ} (h : γ ≠ 0) (s b : ℝ) : HasDerivAt (fun b => exp (s + γ * b) / γ) (exp (s + γ * b)) b :=
  ((((hasDerivAt_id' b).const_mul γ).const_add s).exp.div_const γ).congr_deriv (by field_simp)

lemma hasI_tail {a γ : ℝ} (ha : 0 < a) (h : 0 < γ) (s : ℝ) :
    HasI (fun b => if a < b then exp (s + -γ * b) else 0) (exp (s + -γ * a) / γ) := by
  have l : Tendsto (fun b => exp (s + -γ * b) / -γ) atTop (𝓝 (0 / -γ)) :=
    (tendsto_exp_atBot.comp (tendsto_atBot_add_const_left _ s (tendsto_id.const_mul_atTop_of_neg (neg_lt_zero.2 h)))).div_const _
  refine hasI_Ioi _ ha.le (by fun_prop) (fun b (hb : a < b) => ?_) (fun b _ => by positivity) l
    (fun b _ l => if_neg l.not_gt) (by ring)
  --> b : ℝ;  hb : a < b
  --> ⊢ HasDerivAt (fun b => rexp (s + -γ * b) / -γ) (if a < b then rexp (s + -γ * b) else 0) b
  rw [if_pos hb]; /-> ⊢ HasDerivAt (fun b => rexp (s + -γ * b) / -γ) (rexp (s + -γ * b)) b -/ exact exp_deriv (neg_ne_zero.2 h.ne') s b

lemma hasI_res {a z β : ℝ} (ha : 0 < a) (hz : 0 < z) (hβ : 0 < β) (ne : z ≠ β) :
    HasI (fun b => (exp (-z * |a - b|) - exp (-z * (a + b))) * exp (-β * b))
      (2 * z / (z ^ 2 - β ^ 2) * (exp (-β * a) - exp (-z * a))) := by
  have n := sub_ne_zero.2 ne
  --> n : z - β ≠ 0
  have h1 : HasI (fun b => if b < a then exp (-z * a + (z - β) * b) else 0) _ :=
    hasI_Ioo (fun b => exp (-z * a + (z - β) * b) / (z - β)) le_rfl ha.le (by fun_prop)
      (fun b hb => by rw [if_pos hb.2]; exact exp_deriv n _ b) (fun b _ => by positivity)
      (fun b p q => if_neg fun l => q ⟨p, l⟩) rfl
  --> h1 : HasI (fun b => if b < a then rexp (-z * a + (z - β) * b) else 0) (rexp (-z * a + (z - β) * a) / (z - β) - rexp (-z * a + (z - β) * 0) / (z - β))
  refine (((h1.add (hasI_tail ha (add_pos hz hβ) (z * a))).sub ((hasI_exp (add_pos hz hβ)).mul (exp (-z * a)))).congr
    (fun _ _ => rfl) ?_).ae ((Measure.ae_ne μ a).mono fun b hb => ?_)
  --> ⊢ rexp (-z * a + (z - β) * a) / (z - β) - rexp (-z * a + (z - β) * 0) / (z - β) + rexp (z * a + -(z + β) * a) / (z + β) - rexp (-z * a) * (1 / (z + β)) = 2 * z / (z ^ 2 - β ^ 2) * (rexp (-β * a) - rexp (-z * a))
  · rw [show -z * a + (z - β) * a = -β * a by ring, show z * a + -(z + β) * a = -β * a by ring, mul_zero, add_zero, sq_sub_sq]
    --> ⊢ rexp (-β * a) / (z - β) - rexp (-z * a) / (z - β) + rexp (-β * a) / (z + β) - rexp (-z * a) * (1 / (z + β)) = 2 * z / ((z + β) * (z - β)) * (rexp (-β * a) - rexp (-z * a))
    field_simp; /-> ⊢ (rexp (-(β * a)) - rexp (-(a * z))) * (z + β) + rexp (-(β * a)) * (z - β) - (z - β) * rexp (-(a * z)) = z * (rexp (-(β * a)) - rexp (-(a * z))) * 2 -/ ring
  --> b : ℝ;  hb : b ≠ a
  --> ⊢ ((if b < a then rexp (-z * a + (z - β) * b) else 0) + if a < b then rexp (z * a + -(z + β) * b) else 0) - rexp (-z * a) * rexp (-(z + β) * b) = …
  · rw [sub_mul (exp _)]; simp only [← exp_add]
    --> ⊢ … - rexp (-z * a + -(z + β) * b) = rexp (-z * |a - b| + -β * b) - rexp (-z * (a + b) + -β * b)
    rcases hb.lt_or_gt with l | l
    --> l : b < a
    · rw [if_pos l, if_neg l.not_gt, abs_of_pos (sub_pos.2 l)]; /-> ⊢ rexp (-z * a + (z - β) * b) + 0 - rexp (-z * a + -(z + β) * b) = rexp (-z * (a - b) + -β * b) - rexp (-z * (a + b) + -β * b) -/ ring_nf
    --> l : a < b
    · rw [if_pos l, if_neg l.not_gt, abs_of_neg (sub_neg.2 l)]; /-> ⊢ 0 + rexp (z * a + -(z + β) * b) - rexp (-z * a + -(z + β) * b) = rexp (-z * -(a - b) + -β * b) - rexp (-z * (a + b) + -β * b) -/ ring_nf

lemma Pos.meas_int {k} (h : Pos k) (β : ℝ) : Measurable fun a => ∫ b, k a b * exp (-β * b) ∂μ :=
  ((h.meas.mul ((exp_Wt β).meas.comp measurable_snd)).stronglyMeasurable.integral_prod_right' (ν := μ)).measurable

lemma exch_op {C ε β : ℝ} {J : ℕ} {p : ℕ → ℝ} (ok : OK C) (ap : ApxK C J p ε) (hβ : 1 / 2 ≤ β) (ne : ∀ n, zz n ≠ β) :
    ∃ L, Kop C (Sop (E β)) = Sop L ∧ ‖L - Km J p β‖ ≤ 32 * ε := by
  have β0 : 0 < β := by linarith
  have ε0 : 0 ≤ ε := (abs_nonneg _).trans (ap 0 (by simp))
  have k : ∀ t, 0 ≤ t → |kap C t - ∑ n ∈ Finset.range J, 2 * p n * exp (-zz n * t)| ≤ 2 * exp (-t) * ε := by
    intro t ht
    --> t : ℝ;  ht : 0 ≤ t
    refine le_of_eq_of_le ?_ (mul_le_mul_of_nonneg_left (ap _ (exp_unit (t := 2 * t) (by positivity))) (by positivity))
    --> ⊢ … = 2 * rexp (-t) * |1 / √((1 + rexp (-(2 * t))) ^ 2 - 4 * C * rexp (-(2 * t))) - ∑ n ∈ Finset.range J, p n * rexp (-(2 * t)) ^ n|
    rw [← abs_of_pos (show 0 < 2 * exp (-t) by positivity), ← abs_mul, mul_sub, Finset.mul_sum]
    --> ⊢ … = |2 * rexp (-t) * (1 / …) - ∑ i ∈ Finset.range J, 2 * rexp (-t) * (p i * rexp (-(2 * t)) ^ i)|
    congr 2
    --> ⊢ kap C t = 2 * rexp (-t) * (1 / √((1 + rexp (-(2 * t))) ^ 2 - 4 * C * rexp (-(2 * t))))
    · rw [show (1 + exp (-(2 * t))) ^ 2 - 4 * C * exp (-(2 * t)) = (2 * exp (-t)) ^ 2 * (cosh t ^ 2 - C) by
        simp only [cosh_eq, exp_neg, two_mul, exp_add]; field_simp; ring, sqrt_mul (sq_nonneg _), sqrt_sq (by positivity), kap]
      --> ⊢ 1 / √(cosh t ^ 2 - C) = 2 * rexp (-t) * (1 / (2 * rexp (-t) * √(cosh t ^ 2 - C)))
      field_simp
    --> ⊢ ∑ n ∈ Finset.range J, 2 * p n * rexp (-zz n * t) = ∑ i ∈ Finset.range J, 2 * rexp (-t) * (p i * rexp (-(2 * t)) ^ i)
    · exact sumc fun n _ => by
        --> n : ℕ;  x✝ : n < J  ⊢ 2 * p n * rexp (-zz n * t) = 2 * rexp (-t) * (p n * rexp (-(2 * t)) ^ n)
        rw [← exp_nat_mul, show -zz n * t = -t + n * -(2 * t) by unfold zz; ring, exp_add]; /-> ⊢ 2 * p n * (rexp (-t) * rexp (↑n * -(2 * t))) = 2 * rexp (-t) * (p n * rexp (↑n * -(2 * t))) -/ ring
  have pt := fun a (ha : 0 < a) => (HasI.sum (s := Finset.range J) fun n _ => (hasI_res ha (zz_pos n) β0 (ne n)).mul (2 * p n)).near
    (f := fun b => cK C a b * exp (-β * b)) (d := 4 * ε * exp (-(1 / 4) * a)) (by unfold cK kap; fun_prop) fun b hb => by
      --> a : ℝ;  ha : 0 < a;  b : ℝ;  hb : 0 < b
      --> ⊢ |cK C a b * rexp (-β * b) - ∑ i ∈ Finset.range J, 2 * p i * ((rexp (-zz i * |a - b|) - rexp (-zz i * (a + b))) * rexp (-β * b))| ≤ 4 * ε * rexp (-(1 / 4) * a) * rexp (-(1 / 4) * b)
      have k1 := k _ (abs_nonneg (a - b)); have k2 := k _ (add_pos ha hb).le
      --> k1 : |kap C |a - b| - ∑ n ∈ Finset.range J, 2 * p n * rexp (-zz n * |a - b|)| ≤ 2 * rexp (-|a - b|) * ε
      --> k2 : |kap C (a + b) - ∑ n ∈ Finset.range J, 2 * p n * rexp (-zz n * (a + b))| ≤ 2 * rexp (-(a + b)) * ε
      rw [kap, cosh_abs, ← kap] at k1
      --> k1 : |kap C (a - b) - ∑ n ∈ Finset.range J, 2 * p n * rexp (-zz n * |a - b|)| ≤ 2 * rexp (-|a - b|) * ε
      simp only [← mul_assoc, ← Finset.sum_mul]
      --> ⊢ |cK C a b * rexp (-β * b) - (∑ i ∈ Finset.range J, 2 * p i * …) * rexp (-β * b)| ≤ …
      rw [← sub_mul, abs_mul, abs_exp]
      --> ⊢ |cK C a b - ∑ i ∈ Finset.range J, …| * rexp (-β * b) ≤ …
      simp only [mul_sub, Finset.sum_sub_distrib]
      --> ⊢ |cK C a b - (∑ x ∈ Finset.range J, 2 * p x * rexp (-zz x * |a - b|) - ∑ x ∈ Finset.range J, 2 * p x * rexp (-zz x * (a + b)))| * rexp (-β * b) ≤ …
      rw [cK, sub_sub_sub_comm]
      --> ⊢ |kap C (a - b) - … - (kap C (a + b) - …)| * rexp (-β * b) ≤ …
      refine (mul_le_mul_of_nonneg_right ((abs_sub _ _).trans (add_le_add k1 k2)) (exp_pos _).le).trans ?_
      --> ⊢ (2 * rexp (-|a - b|) * ε + 2 * rexp (-(a + b)) * ε) * rexp (-β * b) ≤ …
      have e : ∀ t, (a - b) / 4 ≤ t → ε * (exp (-t) * exp (-β * b)) ≤ ε * (exp (-(1 / 4) * a) * exp (-(1 / 4) * b)) := fun t ht => by
        --> t : ℝ;  ht : (a - b) / 4 ≤ t
        --> ⊢ ε * (rexp (-t) * rexp (-β * b)) ≤ ε * (rexp (-(1 / 4) * a) * rexp (-(1 / 4) * b))
        rw [← exp_add, ← exp_add]; gcongr ε * exp ?_; /-> ⊢ -t + -β * b ≤ -(1 / 4) * a + -(1 / 4) * b -/ nlinarith
      linarith [e |a - b| (by linarith [le_abs_self (a - b), abs_nonneg (a - b)]), e (a + b) (by linarith)]
  --> pt : ∀ (a : ℝ), 0 < a → Integrable (fun b => cK C a b * rexp (-β * b)) μ ∧ |∫ (b : ℝ), cK C a b * rexp (-β * b) ∂μ - ∑ i ∈ Finset.range J, 2 * p i * (2 * zz i / (zz i ^ 2 - β ^ 2) * (rexp (-β * a) - rexp (-zz i * a)))| ≤ 4 * (4 * ε * rexp (-(1 / 4) * a))
  have r : Rep (Km J p β) _ := Rep.sum _ fun n _ => (repE β0).sub (repE (zz_pos n))
  --> r : Rep (Km J p β) fun x => ∑ k ∈ Finset.range J, 4 * zz k * p k / (zz k ^ 2 - β ^ 2) * (rexp (-β * x) - rexp (-zz k * x))
  obtain ⟨L, l, b⟩ := r.near (c := 16 * ε) (by positivity) ((cK_pos ok).meas_int β) fun a ha =>
    (le_of_eq (by congr 2; exact sumc fun _ _ => by ring)).trans ((pt a ha).2.trans_eq (by ring))
  --> L : ↥H;  l : Rep L fun a => ∫ (b : ℝ), cK C a b * rexp (-β * b) ∂μ;  b : ‖L - Km J p β‖ ≤ 2 * (16 * ε)
  refine ⟨L, Lp.ext ?_, by linarith⟩
  --> ⊢ ↑↑((Kop C) (Sop (E β))) =ᵐ[μ] ↑↑(Sop L)
  filter_upwards [(Kop_ker ok).comp (kK_pos C) sK_pos (exp_Wt β) (Sop_ker.app (E_ae β0)), ae_pos,
    Sop_ker.comp sK_pos (cK_pos ok) (exp_Wt β) (F := L) (by filter_upwards [l, ae_pos] with a e ha using ⟨(pt a ha).1, e.symm⟩)]
    with x u hx v
  --> x : ℝ
  --> u : HasI (fun b => (∫ (y : ℝ), kK C x y * sK y b ∂μ) * rexp (-β * b)) (↑↑((Kop C) (Sop (E β))) x)
  --> hx : 0 < x;  v : HasI (fun b => (∫ (y : ℝ), sK x y * cK C y b ∂μ) * rexp (-β * b)) (↑↑(Sop L) x)
  --> ⊢ ↑↑((Kop C) (Sop (E β))) x = ↑↑(Sop L) x
  rw [← v.2]
  --> ⊢ ↑↑((Kop C) (Sop (E β))) x = ∫ (x_1 : ℝ), (fun b => (∫ (y : ℝ), sK x y * cK C y b ∂μ) * rexp (-β * b)) x_1 ∂μ
  exact (u.congr (fun b hb => by rw [exch_ident ok hx hb]) rfl).2.symm

lemma log_op {ε β : ℝ} {J : ℕ} {h : ℕ → ℝ} (ap : ApxH J h ε) (hβ : 1 / 2 ≤ β) :
    ∃ L, IsLog (Sop (E β)) (Sop L) ∧ ‖L - Lm J h β‖ ≤ 40 * ε := by
  have β0 : 0 < β := by linarith
  have ε0 : 0 ≤ ε := (abs_nonneg _).trans (ap 0 (by simp))
  have lg : ∀ y ∈ Icc (0 : ℝ) 1, |log (1 + y) - ∑ n ∈ Finset.range J, h n / (0 + (n + 1)) * y ^ (n + 1)| ≤ ε := fun y hy => by
    --> y : ℝ;  hy : y ∈ Icc 0 1
    --> ⊢ |log (1 + y) - ∑ n ∈ Finset.range J, h n / (0 + (↑n + 1)) * y ^ (n + 1)| ≤ ε
    have := mvt01 (f := fun y => log (1 + y) - ∑ n ∈ Finset.range J, h n / (0 + (n + 1)) * y ^ (n + 1)) (fun y hy =>
      (((hasDerivAt_id' y).const_add 1).log (by linarith [hy.1])).fun_sub (HasDerivAt.fun_sum fun n _ =>
        ((hasDerivAt_pow (n + 1) y).const_mul _).congr_deriv (by simp; field_simp))) ap hy
    --> this : |log (1 + y) - ∑ n ∈ Finset.range J, h n / (0 + (↑n + 1)) * y ^ (n + 1) - (log (1 + 0) - ∑ n ∈ Finset.range J, h n / (0 + (↑n + 1)) * 0 ^ (n + 1))| ≤ ε
    simpa using this
  have k : ∀ t, 0 ≤ t → |exp (-t) * (1 / (1 + exp (-t)) - ∑ n ∈ Finset.range J, h n * exp (-t) ^ n)| ≤ ε := fun t ht => by
    --> t : ℝ;  ht : 0 ≤ t
    --> ⊢ |rexp (-t) * (1 / (1 + rexp (-t)) - ∑ n ∈ Finset.range J, h n * rexp (-t) ^ n)| ≤ ε
    rw [abs_mul, abs_exp]; /-> ⊢ rexp (-t) * |1 / (1 + rexp (-t)) - ∑ n ∈ Finset.range J, h n * rexp (-t) ^ n| ≤ ε -/ exact (mul_le_of_le_one_left (abs_nonneg _) (exp_unit ht).2).trans (ap _ (exp_unit ht))
  have pt := fun a (ha : 0 < a) => (HasI.sum (s := Finset.range J) fun (n : ℕ) _ =>
    ((hasI_tail ha (γ := β + (n + 1)) (by positivity) ((n + 1) * a)).sub
      (hasI_tail ha (γ := β + (n + 1)) (by positivity) (-(n + 1) * a))).mul (2 * h n)).near
    (f := fun b => vK a b * exp (-β * b)) (d := 4 * ε * exp (-(1 / 4) * a))
    ((vK_pos.meas.comp measurable_prodMk_left).mul (exp_Wt β).meas) fun b hb => by
      --> a : ℝ;  ha : 0 < a;  b : ℝ;  hb : 0 < b
      --> ⊢ |vK a b * rexp (-β * b) - ∑ i ∈ Finset.range J, 2 * h i * ((if a < b then rexp ((↑i + 1) * a + -(β + (↑i + 1)) * b) else 0) - if a < b then rexp (-(↑i + 1) * a + -(β + (↑i + 1)) * b) else 0)| ≤ 4 * ε * rexp (-(1 / 4) * a) * rexp (-(1 / 4) * b)
      by_cases l : a < b
      swap; /-> l : ¬a < b -/ · simp [vK, l]; /-> ⊢ 0 ≤ 4 * ε * rexp (-(4⁻¹ * a)) * rexp (-(4⁻¹ * b)) -/ positivity
      --> l : a < b
      have k1 := (abs_sub _ _).trans (add_le_add (k _ (sub_pos.2 l).le) (k _ (add_pos ha hb).le))
      --> k1 : |rexp (-(b - a)) * (1 / (1 + rexp (-(b - a))) - ∑ n ∈ Finset.range J, h n * rexp (-(b - a)) ^ n) - rexp (-(a + b)) * (1 / (1 + rexp (-(a + b))) - ∑ n ∈ Finset.range J, h n * rexp (-(a + b)) ^ n)| ≤ ε + ε
      have e : exp (-β * b) ≤ exp (-(1 / 4) * a) * exp (-(1 / 4) * b) := by rw [← exp_add]; gcongr; /-> ⊢ -β * b ≤ -(1 / 4) * a + -(1 / 4) * b -/ nlinarith
      refine le_of_eq_of_le ?_ ((mul_le_mul_of_nonneg_left k1 (show 0 ≤ 2 * exp (-β * b) by positivity)).trans (by nlinarith))
      --> ⊢ … = 2 * rexp (-β * b) * |rexp (-(b - a)) * (1 / (1 + rexp (-(b - a))) - ∑ n ∈ Finset.range J, h n * rexp (-(b - a)) ^ n) - rexp (-(a + b)) * (1 / (1 + rexp (-(a + b))) - ∑ n ∈ Finset.range J, h n * rexp (-(a + b)) ^ n)|
      rw [← abs_of_pos (show 0 < 2 * exp (-β * b) by positivity), ← abs_mul]
      --> ⊢ … = |2 * rexp (-β * b) * (… - …)|
      congr 1
      --> ⊢ vK a b * rexp (-β * b) - ∑ i ∈ Finset.range J, 2 * h i * ((if a < b then rexp ((↑i + 1) * a + -(β + (↑i + 1)) * b) else 0) - if a < b then rexp (-(↑i + 1) * a + -(β + (↑i + 1)) * b) else 0) = 2 * rexp (-β * b) * (rexp (-(b - a)) * (1 / (1 + rexp (-(b - a))) - ∑ n ∈ Finset.range J, h n * rexp (-(b - a)) ^ n) - rexp (-(a + b)) * (1 / (1 + rexp (-(a + b))) - ∑ n ∈ Finset.range J, h n * rexp (-(a + b)) ^ n))
      simp only [vK, if_pos l]
      --> ⊢ 2 * sinh a / (cosh a + cosh b) * rexp (-β * b) - ∑ x ∈ Finset.range J, 2 * h x * (rexp ((↑x + 1) * a + -(β + (↑x + 1)) * b) - rexp (-(↑x + 1) * a + -(β + (↑x + 1)) * b)) = …
      rw [mul_sub (exp _), mul_sub (exp _), sub_sub_sub_comm, mul_sub (2 * exp _)]
      --> ⊢ … = 2 * rexp (-β * b) * (rexp (-(b - a)) * (1 / (1 + rexp (-(b - a)))) - rexp (-(a + b)) * (1 / (1 + rexp (-(a + b))))) - 2 * rexp (-β * b) * (rexp (-(b - a)) * … - rexp (-(a + b)) * …)
      congr 1
      --> ⊢ 2 * sinh a / (cosh a + cosh b) * rexp (-β * b) = 2 * rexp (-β * b) * (rexp (-(b - a)) * (1 / (1 + rexp (-(b - a)))) - rexp (-(a + b)) * (1 / (1 + rexp (-(a + b)))))
      · generalize exp (-β * b) = u
        --> u : ℝ  ⊢ 2 * sinh a / (cosh a + cosh b) * u = 2 * u * …
        simp only [cosh_eq, sinh_eq, exp_neg, exp_add, exp_sub]; field_simp; /-> ⊢ (rexp a ^ 2 - 1) * rexp b * u * (rexp b + rexp a) * (rexp a * rexp b + 1) = ((rexp a ^ 2 + 1) * rexp b + rexp a * (rexp b ^ 2 + 1)) * u * (rexp a * (rexp a * rexp b + 1) - (rexp b + rexp a)) -/ ring
      --> ⊢ ∑ x ∈ Finset.range J, 2 * h x * (rexp ((↑x + 1) * a + -(β + (↑x + 1)) * b) - rexp (-(↑x + 1) * a + -(β + (↑x + 1)) * b)) = 2 * rexp (-β * b) * (rexp (-(b - a)) * ∑ n ∈ Finset.range J, h n * rexp (-(b - a)) ^ n - rexp (-(a + b)) * ∑ n ∈ Finset.range J, h n * rexp (-(a + b)) ^ n)
      · simp only [Finset.mul_sum, ← Finset.sum_sub_distrib]
        --> ⊢ … = ∑ i ∈ Finset.range J, 2 * rexp (-β * b) * (rexp (-(b - a)) * (h i * rexp (-(b - a)) ^ i) - rexp (-(a + b)) * (h i * rexp (-(a + b)) ^ i))
        refine sumc fun n _ => ?_
        --> n : ℕ;  x✝ : n < J
        --> ⊢ 2 * h n * (rexp ((↑n + 1) * a + -(β + (↑n + 1)) * b) - rexp (-(↑n + 1) * a + -(β + (↑n + 1)) * b)) = 2 * rexp (-β * b) * (rexp (-(b - a)) * (h n * rexp (-(b - a)) ^ n) - rexp (-(a + b)) * (h n * rexp (-(a + b)) ^ n))
        rw [show (n + 1) * a + -(β + (n + 1)) * b = -β * b + -(b - a) + n * -(b - a) by ring,
          show -(n + 1) * a + -(β + (n + 1)) * b = -β * b + -(a + b) + n * -(a + b) by ring]
        --> ⊢ 2 * h n * (rexp (-β * b + -(b - a) + ↑n * -(b - a)) - rexp (-β * b + -(a + b) + ↑n * -(a + b))) = …
        simp only [exp_add, exp_nat_mul]; /-> ⊢ 2 * h n * (rexp (-β * b) * rexp (-(b - a)) * rexp (-(b - a)) ^ n - rexp (-β * b) * rexp (-(a + b)) * rexp (-(a + b)) ^ n) = … -/ ring
  --> pt : ∀ (a : ℝ), 0 < a → Integrable (fun b => vK a b * rexp (-β * b)) μ ∧ |∫ (b : ℝ), vK a b * rexp (-β * b) ∂μ - ∑ i ∈ Finset.range J, 2 * h i * (rexp ((↑i + 1) * a + -(β + (↑i + 1)) * a) / (β + (↑i + 1)) - rexp (-(↑i + 1) * a + -(β + (↑i + 1)) * a) / (β + (↑i + 1)))| ≤ 4 * (4 * ε * rexp (-(1 / 4) * a))
  have r : Rep (Lm J h β) _ := ((Rep.smul (En_ae 1 β0) 2).sub ((repE β0).smul _)).add
    (Rep.sum _ fun n _ => repE (γ := β + 2 * (n + 1)) (by positivity))
  --> r : Rep (Lm J h β) fun x => 2 * (x ^ 1 * rexp (-β * x)) - 2 * (tt J h 0 + tt J h β) * rexp (-β * x) + ∑ k ∈ Finset.range J, 2 * (h k / (0 + (↑k + 1)) + h k / (β + (↑k + 1))) * rexp (-(β + 2 * (↑k + 1)) * x)
  obtain ⟨L, l, b⟩ := r.near (c := 20 * ε) (f := fun a => 2 * log (cosh a) * exp (-β * a) - ∫ b, vK a b * exp (-β * b) ∂μ)
    (by positivity) (Measurable.sub (by fun_prop) (vK_pos.meas_int β)) fun a ha => by
      --> a : ℝ;  ha : 0 < a
      --> ⊢ |2 * log (cosh a) * rexp (-β * a) - ∫ (b : ℝ), vK a b * rexp (-β * b) ∂μ - (2 * (a ^ 1 * rexp (-β * a)) - 2 * (tt J h 0 + tt J h β) * rexp (-β * a) + ∑ k ∈ Finset.range J, 2 * (h k / (0 + (↑k + 1)) + h k / (β + (↑k + 1))) * rexp (-(β + 2 * (↑k + 1)) * a))| ≤ 20 * ε * rexp (-(1 / 4) * a)
      have v := (pt a ha).2
      --> v : |∫ (b : ℝ), vK a b * rexp (-β * b) ∂μ - ∑ i ∈ Finset.range J, 2 * h i * (rexp ((↑i + 1) * a + -(β + (↑i + 1)) * a) / (β + (↑i + 1)) - rexp (-(↑i + 1) * a + -(β + (↑i + 1)) * a) / (β + (↑i + 1)))| ≤ 4 * (4 * ε * rexp (-(1 / 4) * a))
      have l1 := (abs_sub _ _).trans (add_le_add (lg _ (exp_unit (t := 2 * a) (by positivity))) (lg 1 (by simp)))
      --> l1 : |log (1 + rexp (-(2 * a))) - ∑ n ∈ Finset.range J, h n / (0 + (↑n + 1)) * rexp (-(2 * a)) ^ (n + 1) - (log (1 + 1) - ∑ n ∈ Finset.range J, h n / (0 + (↑n + 1)) * 1 ^ (n + 1))| ≤ ε + ε
      have e : |exp (-β * a)| ≤ exp (-(1 / 4) * a) := by rw [abs_exp]; gcongr; /-> ⊢ 1 / 4 ≤ β -/ linarith
      have l2 := mul_le_mul e l1 (abs_nonneg _) (exp_pos _).le
      --> l2 : |rexp (-β * a)| * |log (1 + rexp (-(2 * a))) - ∑ n ∈ Finset.range J, h n / (0 + (↑n + 1)) * rexp (-(2 * a)) ^ (n + 1) - (log (1 + 1) - ∑ n ∈ Finset.range J, h n / (0 + (↑n + 1)) * 1 ^ (n + 1))| ≤ rexp (-(1 / 4) * a) * (ε + ε)
      have c : log (cosh a) = a + log (1 + exp (-(2 * a))) - log (1 + 1) := by
        rw [show cosh a = exp a * (1 + exp (-(2 * a))) / (1 + 1) by rw [cosh_eq, mul_add, ← exp_add]; /-> ⊢ (rexp a + rexp (-a)) / 2 = (rexp a * 1 + rexp (a + -(2 * a))) / (1 + 1) -/ ring_nf,
          log_div (by positivity) (by positivity), log_mul (by positivity) (by positivity), log_exp]
      have s : ∑ n ∈ Finset.range J, 2 * (h n / (0 + (n + 1)) + h n / (β + (n + 1))) * exp (-(β + 2 * (n + 1)) * a) +
          ∑ n ∈ Finset.range J, 2 * h n * (exp ((n + 1) * a + -(β + (n + 1)) * a) / (β + (n + 1)) -
            exp (-(n + 1) * a + -(β + (n + 1)) * a) / (β + (n + 1))) =
          2 * exp (-β * a) * (∑ n ∈ Finset.range J, h n / (0 + (n + 1)) * exp (-(2 * a)) ^ (n + 1) + tt J h β) := by
        simp only [tt, Finset.mul_sum, ← Finset.sum_add_distrib]
        --> ⊢ ∑ x ∈ Finset.range J, (2 * (h x / (0 + (↑x + 1)) + h x / (β + (↑x + 1))) * rexp (-(β + 2 * (↑x + 1)) * a) + 2 * h x * (rexp ((↑x + 1) * a + -(β + (↑x + 1)) * a) / (β + (↑x + 1)) - rexp (-(↑x + 1) * a + -(β + (↑x + 1)) * a) / (β + (↑x + 1)))) = ∑ i ∈ Finset.range J, 2 * rexp (-β * a) * (h i / (0 + (↑i + 1)) * rexp (-(2 * a)) ^ (i + 1) + h i / (β + (↑i + 1)))
        refine sumc fun n _ => ?_
        --> n : ℕ;  x✝ : n < J
        --> ⊢ 2 * (h n / (0 + (↑n + 1)) + h n / (β + (↑n + 1))) * rexp (-(β + 2 * (↑n + 1)) * a) + 2 * h n * (rexp ((↑n + 1) * a + -(β + (↑n + 1)) * a) / (β + (↑n + 1)) - rexp (-(↑n + 1) * a + -(β + (↑n + 1)) * a) / (β + (↑n + 1))) = 2 * rexp (-β * a) * (h n / (0 + (↑n + 1)) * rexp (-(2 * a)) ^ (n + 1) + h n / (β + (↑n + 1)))
        rw [show (n + 1) * a + -(β + (n + 1)) * a = -β * a by ring,
          show -(n + 1) * a + -(β + (n + 1)) * a = -(β + 2 * (n + 1)) * a by ring,
          show -(β + 2 * (n + 1)) * a = -β * a + -(2 * a) + n * -(2 * a) by ring]
        --> ⊢ … * rexp (-β * a + -(2 * a) + ↑n * -(2 * a)) + 2 * h n * (rexp (-β * a) / (β + (↑n + 1)) - rexp (-β * a + -(2 * a) + ↑n * -(2 * a)) / (β + (↑n + 1))) = …
        simp only [exp_add, exp_nat_mul]; /-> ⊢ … * (rexp (-β * a) * rexp (-(2 * a)) * rexp (-(2 * a)) ^ n) + 2 * h n * (rexp (-β * a) / (β + (↑n + 1)) - rexp (-β * a) * rexp (-(2 * a)) * rexp (-(2 * a)) ^ n / (β + (↑n + 1))) = … -/ ring
      simp only [one_pow, mul_one] at l2
      --> l2 : |rexp (-β * a)| * |… - (log (1 + 1) - ∑ x ∈ Finset.range J, h x / (0 + (↑x + 1)))| ≤ rexp (-(1 / 4) * a) * (ε + ε)
      rw [← abs_mul, ← tt] at l2
      --> l2 : |rexp (-β * a) * (… - (log (1 + 1) - tt J h 0))| ≤ rexp (-(1 / 4) * a) * (ε + ε)
      rw [c]; rw [abs_le] at v l2 ⊢
      --> v : -(4 * (4 * ε * rexp (-(1 / 4) * a))) ≤ … ∧ ∫ (b : ℝ), vK a b * rexp (-β * b) ∂μ - ∑ i ∈ Finset.range J, 2 * h i * (rexp ((↑i + 1) * a + -(β + (↑i + 1)) * a) / (β + (↑i + 1)) - rexp (-(↑i + 1) * a + -(β + (↑i + 1)) * a) / (β + (↑i + 1))) ≤ 4 * (4 * ε * rexp (-(1 / 4) * a))
      --> l2 : -(rexp (-(1 / 4) * a) * (ε + ε)) ≤ … ∧ rexp (-β * a) * (log (1 + rexp (-(2 * a))) - ∑ n ∈ Finset.range J, h n / (0 + (↑n + 1)) * rexp (-(2 * a)) ^ (n + 1) - (log (1 + 1) - tt J h 0)) ≤ rexp (-(1 / 4) * a) * (ε + ε)
      --> ⊢ (long)
      constructor <;> linarith [v.1, v.2, l2.1, l2.2]
  --> L : ↥H;  l : Rep L fun a => 2 * log (cosh a) * rexp (-β * a) - ∫ (b : ℝ), vK a b * rexp (-β * b) ∂μ
  --> b : ‖L - Lm J h β‖ ≤ 2 * (20 * ε)
  have m : MemLp (fun a => 2 * log (cosh a) * exp (-β * a)) 2 μ :=
    (Lp.memLp (En 1 β)).of_le_mul (c := 2) (Measurable.aestronglyMeasurable (by fun_prop)) (by
      --> ⊢ ∀ᵐ (x : ℝ) ∂μ, ‖2 * log (cosh x) * rexp (-β * x)‖ ≤ 2 * ‖↑↑(En 1 β) x‖
      filter_upwards [En_ae 1 β0, ae_pos] with a e ha
      --> a : ℝ;  e : ↑↑(En 1 β) a = a ^ 1 * rexp (-β * a);  ha : 0 < a
      --> ⊢ ‖2 * log (cosh a) * rexp (-β * a)‖ ≤ 2 * ‖↑↑(En 1 β) a‖
      have := log_nonneg (one_le_cosh a)
      --> this : 0 ≤ log (cosh a)
      have : log (cosh a) ≤ a := (log_le_iff_le_exp (cosh_pos a)).2 (by linarith [cosh_add_sinh a, sinh_pos_iff.2 ha])
      rw [e, Real.norm_of_nonneg (by positivity), Real.norm_of_nonneg (by positivity), pow_one, mul_assoc]; /-> ⊢ 2 * (log (cosh a) * rexp (-β * a)) ≤ 2 * (a * rexp (-β * a)) -/ gcongr)
  have t : Rep _ _ := toL_ae m
  --> t : Rep (toL fun a => 2 * log (cosh a) * rexp (-β * a)) fun a => 2 * log (cosh a) * rexp (-β * a)
  generalize toL _ = T at t
  --> T : ↥H;  t : Rep T fun a => 2 * log (cosh a) * rexp (-β * a)
  refine ⟨L, ?_, by linarith⟩
  --> ⊢ IsLog (Sop (E β)) (Sop L)
  have v := Sop_ker.comp sK_pos vK_pos (exp_Wt β) (F := T - L)
    (by filter_upwards [t.sub l, ae_pos] with a e ha using ⟨(pt a ha).1, by rw [e]; /-> a : ℝ;  e : ↑↑(T - L) a = 2 * log (cosh a) * rexp (-β * a) - (2 * log (cosh a) * rexp (-β * a) - ∫ (b : ℝ), vK a b * rexp (-β * b) ∂μ);  ha : 0 < a  ⊢ ∫ (x : ℝ), (fun b => vK a b * rexp (-β * b)) x ∂μ = 2 * log (cosh a) * rexp (-β * a) - (2 * log (cosh a) * rexp (-β * a) - ∫ (b : ℝ), vK a b * rexp (-β * b) ∂μ) -/ ring⟩)
  --> v : ∀ᵐ (x : ℝ) ∂μ, HasI (fun b => (∫ (y : ℝ), sK x y * vK y b ∂μ) * rexp (-β * b)) (↑↑(Sop (T - L)) x)
  rw [map_sub] at v
  --> v : ∀ᵐ (x : ℝ) ∂μ, HasI (fun b => (∫ (y : ℝ), sK x y * vK y b ∂μ) * rexp (-β * b)) (↑↑(Sop T - Sop L) x)
  filter_upwards [Sop_ker.app (E_ae β0), Sop_ker.app t, v, ae_pos, Lp.coeFn_sub (Sop T) (Sop L)] with x u t v hx e
  --> x : ℝ;  u : HasI (fun y => sK x y * rexp (-β * y)) (↑↑(Sop (E β)) x)
  --> t : HasI (fun y => sK x y * (2 * log (cosh y) * rexp (-β * y))) (↑↑(Sop T) x)
  --> v : HasI (fun b => (∫ (y : ℝ), sK x y * vK y b ∂μ) * rexp (-β * b)) (↑↑(Sop T - Sop L) x);  hx : 0 < x
  --> e : ↑↑(Sop T - Sop L) x = (↑↑(Sop T) - ↑↑(Sop L)) x  ⊢ ↑↑(Sop L) x = log (1 + x) * ↑↑(Sop (E β)) x
  have := v.2.symm.trans ((t.sub (u.mul (log (1 + x)))).congr (fun b hb => by rw [log_ident hx hb]; ring) rfl).2
  --> this : ↑↑(Sop T - Sop L) x = ↑↑(Sop T) x - log (1 + x) * ↑↑(Sop (E β)) x
  rw [e, Pi.sub_apply] at this; /-> this : ↑↑(Sop T) x - ↑↑(Sop L) x = ↑↑(Sop T) x - log (1 + x) * ↑↑(Sop (E β)) x -/ linarith

lemma dual_E {β : ℝ} (β0 : 0 < β) (ne : ∀ n, zz n ≠ β) :
    ∀ᵐ a ∂μ, HasSum (fun n => 4 / (zz n ^ 2 - β ^ 2) * (exp (-β * a) - exp (-zz n * a))) (Sadj (Sop (E β)) a) := by
  filter_upwards [Sadj_ker.comp sK_pos.flip sK_pos (exp_Wt β) (Sop_ker.app (E_ae β0)), ae_pos] with a h ha
  --> a : ℝ;  h : HasI (fun b => (∫ (y : ℝ), sK y a * sK y b ∂μ) * rexp (-β * b)) (↑↑(Sadj (Sop (E β))) a)
  --> ha : 0 < a
  have i := fun n => (hasI_res ha (zz_pos n) β0 (ne n)).mul (2 / zz n)
  --> i : ∀ (n : ℕ), HasI (fun x => 2 / zz n * ((rexp (-zz n * |a - x|) - rexp (-zz n * (a + x))) * rexp (-β * x))) (2 / zz n * (2 * zz n / (zz n ^ 2 - β ^ 2) * (rexp (-β * a) - rexp (-zz n * a))))
  have s : ∀ᵐ b ∂μ, HasSum (fun n => 2 / zz n * ((exp (-zz n * |a - b|) - exp (-zz n * (a + b))) * exp (-β * b)))
      ((∫ x, sK x a * sK x b ∂μ) * exp (-β * b)) := by
    filter_upwards [Measure.ae_ne μ a, ae_pos] with b n hb
    --> b : ℝ;  n : b ≠ a;  hb : 0 < b
    simpa only [mul_assoc, zz] using (gram_sum ha hb n).mul_right (exp (-β * b))
  have := hasSum_integral_of_dominated_convergence _ (fun n => (i n).1.1) (fun n => ae_pos.mono fun b hb => by
      --> n : ℕ;  b : ℝ;  hb : 0 < b
      --> ⊢ ‖2 / zz n * ((rexp (-zz n * |a - b|) - rexp (-zz n * (a + b))) * rexp (-β * b))‖ ≤ 2 / zz n * ((rexp (-zz n * |a - b|) - rexp (-zz n * (a + b))) * rexp (-β * b))
      have := zz_pos n
      --> this : 0 < zz n
      have : |a - b| ≤ a + b := abs_le.2 ⟨by linarith, by linarith⟩
      exact (Real.norm_of_nonneg (mul_nonneg (by positivity) (mul_nonneg (sub_nonneg.2 (exp_le_exp.2 (by nlinarith))) (exp_pos _).le))).le)
    (s.mono fun b e => e.summable) (h.ae (s.mono fun b e => e.tsum_eq.symm)).1 s
  --> this : HasSum (fun n => ∫ (a_1 : ℝ), 2 / zz n * ((rexp (-zz n * |a - a_1|) - rexp (-zz n * (a + a_1))) * rexp (-β * a_1)) ∂μ) (∫ (a_1 : ℝ), (∫ (x : ℝ), sK x a * sK x a_1 ∂μ) * rexp (-β * a_1) ∂μ)
  rw [h.2] at this
  --> this : HasSum … (↑↑(Sadj (Sop (E β))) a)
  refine this.congr_fun fun n => ?_
  --> n : ℕ
  --> ⊢ … = ∫ (a_1 : ℝ), 2 / zz n * ((rexp (-zz n * |a - a_1|) - rexp (-zz n * (a + a_1))) * rexp (-β * a_1)) ∂μ
  have := zz_pos n
  --> this : 0 < zz n
  rw [(i n).2]; field_simp; /-> ⊢ 4 * (rexp (-(β * a)) - rexp (-(zz n * a))) / (zz n ^ 2 - β ^ 2) = (rexp (-(β * a)) - rexp (-(zz n * a))) * 2 ^ 2 / (zz n ^ 2 - β ^ 2) -/ ring

lemma odd_sum {β : ℝ} (ne : ∀ n : ℤ, (n : ℝ) ≠ β) : HasSum (fun n => 1 / (zz n ^ 2 - β ^ 2))
    (π * (cos (π * (β / 2)) / sin (π * (β / 2)) / 2 - cos (π * β) / sin (π * β)) / (2 * β)) := by
  have all : ∀ x : ℝ, (∀ n : ℤ, (n : ℝ) ≠ x) →
      HasSum (fun n : ℕ => 1 / (((n : ℝ) + 1) ^ 2 - x ^ 2)) ((π * cot (π * x) - 1 / x) / (-2 * x)) := fun x ne => by
    --> x : ℝ;  ne : ∀ (n : ℤ), ↑n ≠ x
    --> ⊢ HasSum (fun n => 1 / ((↑n + 1) ^ 2 - x ^ 2)) ((π * (π * x).cot - 1 / x) / (-2 * x))
    have hx : (x : ℂ) ∈ Complex.integerComplement := by rintro ⟨n, e⟩; /-> n : ℤ;  e : ↑n = ↑x  ⊢ False -/ exact ne n (by exact_mod_cast e)
    have := (summable_cotTerm hx).hasSum
    --> this : HasSum (fun n => cotTerm (↑x) n) (∑' (b : ℕ), cotTerm (↑x) b)
    simp only [cotTerm] at this
    --> this : HasSum (fun n => 1 / (↑x - (↑n + 1)) + 1 / (↑x + (↑n + 1))) (∑' (n : ℕ), (1 / (↑x - (↑n + 1)) + 1 / (↑x + (↑n + 1))))
    rw [← cot_series_rep' hx] at this
    --> this : HasSum (fun n => 1 / (↑x - (↑n + 1)) + 1 / (↑x + (↑n + 1))) (↑π * (↑π * ↑x).cot - 1 / ↑x)
    have : HasSum (fun n : ℕ => 1 / (x - (n + 1)) + 1 / (x + (n + 1))) (π * cot (π * x) - 1 / x) := by
      rw [← Complex.hasSum_ofReal]; push_cast; /-> ⊢ HasSum (fun x_1 => 1 / (↑x - (↑x_1 + 1)) + 1 / (↑x + (↑x_1 + 1))) (↑π * (↑π * ↑x).cot - 1 / ↑x) -/ exact this
    refine (this.div_const _).congr_fun fun n => ?_
    --> n : ℕ  ⊢ 1 / ((↑n + 1) ^ 2 - x ^ 2) = (1 / (x - (↑n + 1)) + 1 / (x + (↑n + 1))) / (-2 * x)
    have : x ≠ 0 := by simpa using (ne 0).symm
    have : x - (n + 1) ≠ 0 := fun e => ne (n + 1) (by push_cast; /-> e : x - (↑n + 1) = 0  ⊢ ↑n + 1 = x -/ linarith)
    have : x + (n + 1) ≠ 0 := fun e => ne (-(n + 1)) (by push_cast; /-> e : x + (↑n + 1) = 0  ⊢ -(↑n + 1) = x -/ linarith)
    rw [← neg_sub, sq_sub_sq]; field_simp; /-> ⊢ -(x * 2) = -(x + (↑n + 1) + (x - (↑n + 1))) -/ ring
  have a := all β ne
  --> a : HasSum (fun n => 1 / ((↑n + 1) ^ 2 - β ^ 2)) ((π * (π * β).cot - 1 / β) / (-2 * β))
  have b := (all (β / 2) fun n e => ne (2 * n) (by push_cast; linarith)).div_const 4
  --> b : HasSum (fun i => 1 / ((↑i + 1) ^ 2 - (β / 2) ^ 2) / 4) ((π * (π * (β / 2)).cot - 1 / (β / 2)) / (-2 * (β / 2)) / 4)
  obtain ⟨s, hs⟩ := a.summable.comp_injective (mul_right_injective₀ (two_ne_zero' ℕ))
  --> s : ℝ;  hs : HasSum ((fun n => 1 / ((↑n + 1) ^ 2 - β ^ 2)) ∘ fun x => 2 * x) s
  have e := a.unique (HasSum.even_add_odd hs (b.congr_fun fun n => by rw [div_div]; push_cast; congr 1; /-> n : ℕ  ⊢ (2 * ↑n + 1 + 1) ^ 2 - β ^ 2 = ((↑n + 1) ^ 2 - (β / 2) ^ 2) * 4 -/ ring))
  --> e : (π * (π * β).cot - 1 / β) / (-2 * β) = s + (π * (π * (β / 2)).cot - 1 / (β / 2)) / (-2 * (β / 2)) / 4
  refine (congrArg (HasSum _ ·) ?_).mpr (hs.congr_fun fun n => by simp [zz])
  --> ⊢ π * (cos (π * (β / 2)) / sin (π * (β / 2)) / 2 - cos (π * β) / sin (π * β)) / (2 * β) = s
  rw [eq_sub_of_add_eq e.symm]; simp only [cot_eq_cos_div_sin]; /-> ⊢ … = (π * (cos (π * β) / sin (π * β)) - 1 / β) / (-2 * β) - (π * (cos (π * (β / 2)) / sin (π * (β / 2))) - 1 / (β / 2)) / (-2 * (β / 2)) / 4 -/ ring

def comb (N : ℕ) (β c : ℕ → ℝ) : H := ∑ k ∈ Finset.range N, c k • E (β k)

lemma dual_op {N J : ℕ} {β c g Y : ℕ → ℝ} {T : ℝ} (J0 : 0 < J) (β0 : ∀ k < N, 0 < β k) (ne : ∀ k < N, ∀ n, zz n ≠ β k)
    (hg : ∀ k < N, HasSum (fun n => 1 / (zz n ^ 2 - β k ^ 2)) (g k))
    (hY : ∀ n, Y n = ∑ k ∈ Finset.range N, c k / (zz n ^ 2 - β k ^ 2)) (hT : ∀ n, J ≤ n → |zz n ^ 2 * Y n| ≤ T) :
    ‖Sadj (Sop (comb N β c)) - (comb N β (fun k => 4 * g k * c k) - comb J zz fun n => 4 * Y n)‖ ≤ 8 * T := by
  have T0 : 0 ≤ T := (abs_nonneg _).trans (hT J le_rfl)
  refine (norm_of_decay (c := 4 * T) (by positivity) ?_).trans (by linarith)
  --> ⊢ ∀ᵐ (a : ℝ) ∂μ, |↑↑(Sadj (Sop (comb N β c)) - …) a| ≤ 4 * T * rexp (-(1 / 4) * a)
  simp only [comb, map_sum, map_smul]
  --> ⊢ ∀ᵐ (a : ℝ) ∂μ, |↑↑(∑ x ∈ Finset.range N, c x • Sadj (Sop (E (β x))) - (∑ x ∈ Finset.range N, (4 * g x * c x) • E (β x) - ∑ x ∈ Finset.range J, (4 * Y x) • E (zz x))) a| ≤ 4 * T * rexp (-(1 / 4) * a)
  filter_upwards [(Rep.sum c (n := N) (f := fun k => Sadj (Sop (E (β k)))) fun k _ => ae_of_all _ fun _ => rfl).sub
    ((Rep.sum (fun k => 4 * g k * c k) fun k hk => repE (β0 k hk)).sub (Rep.sum (n := J) (fun n => 4 * Y n) fun n _ => repE (zz_pos n))),
    (eventually_all_finset (Finset.range N)).2 fun k hk => dual_E (β0 k (Finset.mem_range.1 hk)) (ne k (Finset.mem_range.1 hk)),
    ae_pos] with a e s ha
  --> a : ℝ
  --> e : ↑↑(∑ k ∈ Finset.range N, c k • Sadj (Sop (E (β k))) - (∑ k ∈ Finset.range N, (4 * g k * c k) • E (β k) - ∑ k ∈ Finset.range J, (4 * Y k) • E (zz k))) a = ∑ k ∈ Finset.range N, c k * ↑↑(Sadj (Sop (E (β k)))) a - (∑ k ∈ Finset.range N, 4 * g k * c k * rexp (-β k * a) - ∑ k ∈ Finset.range J, 4 * Y k * rexp (-zz k * a))
  --> s : ∀ i ∈ Finset.range N, HasSum (fun n => 4 / (zz n ^ 2 - β i ^ 2) * (rexp (-β i * a) - rexp (-zz n * a))) (↑↑(Sadj (Sop (E (β i)))) a)
  --> ha : 0 < a
  have s1 := hasSum_sum fun k hk => ((((hg k (Finset.mem_range.1 hk)).mul_left 4).mul_right (c k)).mul_right
    (exp (-β k * a))).sub ((s k hk).mul_left (c k))
  --> s1 : HasSum (fun b => ∑ i ∈ Finset.range N, (4 * (1 / (zz b ^ 2 - β i ^ 2)) * c i * rexp (-β i * a) - c i * (4 / (zz b ^ 2 - β i ^ 2) * (rexp (-β i * a) - rexp (-zz b * a))))) (∑ i ∈ Finset.range N, (4 * g i * c i * rexp (-β i * a) - c i * ↑↑(Sadj (Sop (E (β i)))) a))
  have s2 := (hasSum_nat_add_iff' J).2 (s1.congr_fun (g := fun n => 4 * Y n * exp (-zz n * a)) fun n => by
    --> n : ℕ
    --> ⊢ 4 * Y n * rexp (-zz n * a) = ∑ i ∈ Finset.range N, (4 * (1 / (zz n ^ 2 - β i ^ 2)) * c i * rexp (-β i * a) - c i * (4 / (zz n ^ 2 - β i ^ 2) * (rexp (-β i * a) - rexp (-zz n * a))))
    rw [hY, Finset.mul_sum, Finset.sum_mul]; /-> ⊢ ∑ i ∈ Finset.range N, 4 * (c i / (zz n ^ 2 - β i ^ 2)) * rexp (-zz n * a) = … -/ exact sumc fun _ _ => by ring)
  --> s2 : HasSum (fun n => 4 * Y (n + J) * rexp (-zz (n + J) * a)) (∑ i ∈ Finset.range N, (4 * g i * c i * rexp (-β i * a) - c i * ↑↑(Sadj (Sop (E (β i)))) a) - ∑ i ∈ Finset.range J, 4 * Y i * rexp (-zz i * a))
  have b := s2.norm_le_of_bounded ((((hasSum_nat_add_iff' 1).2 hasSum_zeta_two).mul_left T).mul_right (exp (-(1 / 4) * a))) fun n => by
    --> n : ℕ  ⊢ ‖4 * Y (n + J) * rexp (-zz (n + J) * a)‖ ≤ T * (1 / ↑(n + 1) ^ 2) * rexp (-(1 / 4) * a)
    rw [norm_mul, Real.norm_of_nonneg (exp_pos _).le]
    --> ⊢ ‖4 * Y (n + J)‖ * rexp (-zz (n + J) * a) ≤ T * (1 / ↑(n + 1) ^ 2) * rexp (-(1 / 4) * a)
    refine mul_le_mul ?_ (by gcongr; linarith [zz_ge (n + J)]) (exp_pos _).le (by positivity)
    --> ⊢ ‖4 * Y (n + J)‖ ≤ T * (1 / ↑(n + 1) ^ 2)
    rw [mul_one_div, le_div_iff₀ (by positivity)]
    --> ⊢ ‖4 * Y (n + J)‖ * ↑(n + 1) ^ 2 ≤ T
    refine le_trans ?_ (hT (n + J) (by omega))
    --> ⊢ ‖4 * Y (n + J)‖ * ↑(n + 1) ^ 2 ≤ |zz (n + J) ^ 2 * Y (n + J)|
    have : (2 * ((n + 1 : ℕ) : ℝ)) ^ 2 ≤ zz (n + J) ^ 2 := by gcongr; unfold zz; norm_cast; /-> ⊢ 2 * (n + 1) ≤ 2 * (n + J) + 1 -/ omega
    rw [abs_mul, abs_sq, norm_mul, Real.norm_ofNat, Real.norm_eq_abs]
    --> ⊢ 4 * |Y (n + J)| * ↑(n + 1) ^ 2 ≤ zz (n + J) ^ 2 * |Y (n + J)|
    linarith [mul_le_mul_of_nonneg_right this (abs_nonneg (Y (n + J)))]
  --> b : ‖∑ i ∈ Finset.range N, (4 * g i * c i * rexp (-β i * a) - c i * ↑↑(Sadj (Sop (E (β i)))) a) - ∑ i ∈ Finset.range J, 4 * Y i * rexp (-zz i * a)‖ ≤ T * (π ^ 2 / 6 - ∑ i ∈ Finset.range 1, 1 / ↑i ^ 2) * rexp (-(1 / 4) * a)
  rw [e, ← abs_neg]
  --> ⊢ |(-(∑ k ∈ Finset.range N, c k * ↑↑(Sadj (Sop (E (β k)))) a - (∑ k ∈ Finset.range N, 4 * g k * c k * rexp (-β k * a) - ∑ k ∈ Finset.range J, 4 * Y k * rexp (-zz k * a))))| ≤ 4 * T * rexp (-(1 / 4) * a)
  refine (le_of_eq (by rw [Finset.sum_sub_distrib, Real.norm_eq_abs]; congr 1; ring)).trans (b.trans ?_)
  --> ⊢ T * (π ^ 2 / 6 - ∑ i ∈ Finset.range 1, 1 / ↑i ^ 2) * rexp (-(1 / 4) * a) ≤ 4 * T * rexp (-(1 / 4) * a)
  rw [mul_comm 4]; gcongr; norm_num; /-> ⊢ π ^ 2 / 6 ≤ 4 -/ nlinarith [pi_pos, pi_le_four]

/-! ## Elementary estimates -/

open Polynomial in
lemma small_sum {r a c J : ℕ} (hr : 0 < r) {s : ℕ → ℝ}
    (hs : ∀ n, s n = if n < r * (2 * (a + c) + c) + 1 ∧ n % r = 0 ∧ a + c ≤ n / r then
      ∑ i ∈ Finset.range (n / r - (a + c) + 1),
        (c.choose i : ℝ) * ((-1) ^ (n / r - (a + c) - i) * ((a + c).choose (n / r - (a + c) - i) : ℝ)) else 0)
    (hJ : r * (2 * (a + c) + c) + 1 ≤ J) {y : ℝ} (hy : y ∈ Icc (0 : ℝ) 1) :
    |∑ n ∈ Finset.range J, s n * y ^ n| ≤ (1 / 4) ^ a * (77 / 200) ^ c := by
  obtain ⟨P, hP⟩ : ∃ P : ℝ[X], P = expand ℝ r (X ^ (a + c) * ((1 + X) ^ c * (1 - X) ^ (a + c))) := ⟨_, rfl⟩
  have d : P.natDegree ≤ r * (2 * (a + c) + c) := by
    rw [hP, natDegree_expand, mul_comm]; gcongr; compute_degree; /-> ⊢ a + c + (c + (a + c)) ≤ 2 * (a + c) + c -/ omega
  have m : ∀ b k : ℕ, ((1 - X : ℝ[X]) ^ b).coeff k = (-1) ^ k * (b.choose k : ℝ) := fun b k => by
    --> b k : ℕ  ⊢ ((1 - X) ^ b).coeff k = (-1) ^ k * ↑(b.choose k)
    rw [show (1 - X : ℝ[X]) ^ b = ((1 + X) ^ b : ℝ[X]).comp (C (-1) * X) by simp [sub_eq_add_neg],
      comp_C_mul_X_coeff, coeff_one_add_X_pow, mul_comm]
  have co : ∀ n, s n = P.coeff n := fun n => by
    --> n : ℕ  ⊢ s n = P.coeff n
    by_cases l : n < r * (2 * (a + c) + c) + 1
    --> l : n < r * (2 * (a + c) + c) + 1
    · rw [hs, hP, coeff_expand hr, coeff_X_pow_mul', coeff_mul, Finset.Nat.sum_antidiagonal_eq_sum_range_succ_mk]
      --> ⊢ (if n < r * (2 * (a + c) + c) + 1 ∧ n % r = 0 ∧ a + c ≤ n / r then ∑ i ∈ Finset.range (n / r - (a + c) + 1), ↑(c.choose i) * ((-1) ^ (n / r - (a + c) - i) * ↑((a + c).choose (n / r - (a + c) - i))) else 0) = if r ∣ n then if a + c ≤ n / r then ∑ k ∈ Finset.range (n / r - (a + c)).succ, ((1 + X) ^ c).coeff (k, n / r - (a + c) - k).1 * ((1 - X) ^ (a + c)).coeff (k, n / r - (a + c) - k).2 else 0 else 0
      simp only [l, true_and, ite_and, Nat.dvd_iff_mod_eq_zero, m, coeff_one_add_X_pow]
    --> l : ¬n < r * (2 * (a + c) + c) + 1
    · rw [hs, if_neg fun h => l h.1, coeff_eq_zero_of_natDegree_lt (by omega)]
  simp only [co]
  --> ⊢ |∑ x ∈ Finset.range J, P.coeff x * y ^ x| ≤ (1 / 4) ^ a * (77 / 200) ^ c
  rw [← eval_eq_sum_range' (by omega), hP, expand_eval]
  --> ⊢ |eval (y ^ r) (X ^ (a + c) * ((1 + X) ^ c * (1 - X) ^ (a + c)))| ≤ (1 / 4) ^ a * (77 / 200) ^ c
  have w0 := pow_nonneg hy.1 r; have w1 := sub_nonneg.2 (pow_le_one₀ hy.1 hy.2 (n := r))
  --> w0 : 0 ≤ y ^ r;  w1 : 0 ≤ 1 - y ^ r
  generalize y ^ r = w at *
  --> w : ℝ;  w0 : 0 ≤ w;  w1 : 0 ≤ 1 - w
  --> ⊢ |eval w (X ^ (a + c) * ((1 + X) ^ c * (1 - X) ^ (a + c)))| ≤ (1 / 4) ^ a * (77 / 200) ^ c
  rw [show eval w (X ^ (a + c) * ((1 + X) ^ c * (1 - X) ^ (a + c))) = (w * (1 - w)) ^ a * (w * (1 - w) * (1 + w)) ^ c by
    simp [mul_pow]; ring, abs_of_nonneg (by positivity)]
  --> ⊢ (w * (1 - w)) ^ a * (w * (1 - w) * (1 + w)) ^ c ≤ (1 / 4) ^ a * (77 / 200) ^ c
  gcongr ?_ ^ _ * ?_ ^ _
  --> ⊢ w * (1 - w) ≤ 1 / 4
  · nlinarith [sq_nonneg (2 * w - 1)]
  --> ⊢ w * (1 - w) * (1 + w) ≤ 77 / 200
  · nlinarith [mul_nonneg w0 (sq_nonneg (w - 0.57735)), sq_nonneg (w - 0.57735)]

lemma mix_sum {J : ℕ} {s e : ℕ → ℝ} {A B m y ε : ℝ} (hy : y ∈ Icc (0 : ℝ) 1)
    (hs : ∀ L, J ≤ L → |∑ n ∈ Finset.range L, s n * y ^ n| ≤ m)
    (h : ∑ n ∈ Finset.range (J + 1), |e n - (A * s n + B * if n = 0 then 0 else s (n - 1))| + (|A| + |B|) * m ≤ ε) :
    |∑ n ∈ Finset.range (J + 1), e n * y ^ n| ≤ ε := by
  have y1 : |y| ≤ 1 := by rw [abs_of_nonneg hy.1]; /-> ⊢ y ≤ 1 -/ exact hy.2
  have : ∑ n ∈ Finset.range (J + 1), e n * y ^ n =
      ∑ n ∈ Finset.range (J + 1), (e n - (A * s n + B * if n = 0 then 0 else s (n - 1))) * y ^ n +
      (A * ∑ n ∈ Finset.range (J + 1), s n * y ^ n + B * ((∑ n ∈ Finset.range J, s n * y ^ n) * y)) := by
    rw [show (∑ n ∈ Finset.range J, s n * y ^ n) * y = ∑ n ∈ Finset.range (J + 1), (if n = 0 then 0 else s (n - 1)) * y ^ n by
      rw [Finset.sum_range_succ', Finset.sum_mul]; /-> ⊢ ∑ i ∈ Finset.range J, s i * y ^ i * y = ∑ k ∈ Finset.range J, (if k + 1 = 0 then 0 else s (k + 1 - 1)) * y ^ (k + 1) + (if 0 = 0 then 0 else s (0 - 1)) * y ^ 0 -/ simp [pow_succ, mul_assoc]]
    --> ⊢ … = … + (… + B * ∑ n ∈ Finset.range (J + 1), (if n = 0 then 0 else s (n - 1)) * y ^ n)
    simp only [Finset.mul_sum, ← Finset.sum_add_distrib]
    --> ⊢ … = ∑ x ∈ Finset.range (J + 1), ((e x - (A * s x + B * if x = 0 then 0 else s (x - 1))) * y ^ x + (A * (s x * y ^ x) + B * ((if x = 0 then 0 else s (x - 1)) * y ^ x)))
    exact sumc fun _ _ => by ring
  rw [this]; rw [add_mul] at h
  --> h : ∑ n ∈ Finset.range (J + 1), |e n - (A * s n + B * if n = 0 then 0 else s (n - 1))| + (|A| * m + |B| * m) ≤ ε
  --> ⊢ |∑ n ∈ Finset.range (J + 1), (e n - (A * s n + B * if n = 0 then 0 else s (n - 1))) * y ^ n + (A * ∑ n ∈ Finset.range (J + 1), s n * y ^ n + B * ((∑ n ∈ Finset.range J, s n * y ^ n) * y))| ≤ ε
  refine ((abs_add_le _ _).trans (add_le_add ((Finset.abs_sum_le_sum_abs _ _).trans (Finset.sum_le_sum fun n _ => ?_))
    ((abs_add_le _ _).trans ?_))).trans h
  --> n : ℕ;  x✝ : n ∈ Finset.range (J + 1)  ⊢ |…| ≤ |e n - (A * s n + B * if n = 0 then 0 else s (n - 1))|
  · rw [abs_mul, abs_pow]; /-> ⊢ … * |y| ^ n ≤ |e n - (A * s n + B * if n = 0 then 0 else s (n - 1))| -/ exact mul_le_of_le_one_right (abs_nonneg _) (pow_le_one₀ (abs_nonneg _) y1)
  --> ⊢ |…| + |…| ≤ |A| * m + |B| * m
  · simp only [abs_mul]
    --> ⊢ |A| * |…| + |B| * (|∑ n ∈ Finset.range J, s n * y ^ n| * |y|) ≤ |A| * m + |B| * m
    gcongr
    --> ⊢ |∑ n ∈ Finset.range (J + 1), s n * y ^ n| ≤ m
    · exact hs _ (by omega)
    --> ⊢ |∑ n ∈ Finset.range J, s n * y ^ n| * |y| ≤ m
    · exact (mul_le_of_le_one_right (abs_nonneg _) y1).trans (hs _ le_rfl)

lemma apxH_of {J : ℕ} {h : ℕ → ℝ} {ε : ℝ} (z : h J = 0)
    (b : ∀ y ∈ Icc (0 : ℝ) 1, |∑ n ∈ Finset.range (J + 1), (h n + if n = 0 then -1 else h (n - 1)) * y ^ n| ≤ ε) : ApxH J h ε := by
  intro y hy
  --> y : ℝ;  hy : y ∈ Icc 0 1  ⊢ |1 / (1 + y) - ∑ n ∈ Finset.range J, h n * y ^ n| ≤ ε
  have y0 := hy.1
  --> y0 : 0 ≤ y
  refine ((le_mul_of_one_le_right (abs_nonneg _) (show 1 ≤ |1 + y| by rw [abs_of_nonneg] <;> linarith)).trans_eq ?_).trans (b y hy)
  --> ⊢ … * |1 + y| = |∑ n ∈ Finset.range (J + 1), (h n + if n = 0 then -1 else h (n - 1)) * y ^ n|
  rw [← abs_mul, ← abs_neg]; congr 1
  --> ⊢ -((1 / (1 + y) - ∑ n ∈ Finset.range J, h n * y ^ n) * (1 + y)) = …
  simp only [add_mul, Finset.sum_add_distrib]
  --> ⊢ … = ∑ n ∈ Finset.range (J + 1), h n * y ^ n + ∑ x ∈ Finset.range (J + 1), (if x = 0 then -1 else h (x - 1)) * y ^ x
  rw [Finset.sum_range_succ, Finset.sum_range_succ', z]
  --> ⊢ … = ∑ x ∈ Finset.range J, h x * y ^ x + 0 * y ^ J + (∑ k ∈ Finset.range J, (if k + 1 = 0 then -1 else h (k + 1 - 1)) * y ^ (k + 1) + (if 0 = 0 then -1 else h (0 - 1)) * y ^ 0)
  simp [pow_succ, ← mul_assoc, ← Finset.sum_mul]; field_simp; /-> ⊢ -(1 - (1 + y) * ∑ x ∈ Finset.range J, h x * y ^ x) = ∑ x ∈ Finset.range J, h x * y ^ x + (y * ∑ x ∈ Finset.range J, h x * y ^ x + -1) -/ ring

lemma apxK_of {J : ℕ} {p : ℕ → ℝ} {C ε : ℝ} (ok : OK C) (J0 : 0 < J) (p0 : p 0 = 1) (z : p J = 0) (z' : p (J + 1) = 0)
    (b : ∀ y ∈ Icc (0 : ℝ) 1, |∑ n ∈ Finset.range (J + 1),
      ((n + 1) * p (n + 1) - (2 * n + 1) * (2 * C - 1) * p n + n * p (n - 1)) * y ^ n| ≤ (1 - C) * ε) : ApxK C J p ε := by
  have s0 := sqrt_pos.2 ok.lt
  --> s0 : 0 < √(1 - C)
  have ε0 : 0 ≤ ε := nonneg_of_mul_nonneg_right ((abs_nonneg _).trans (b 0 (by simp))) ok.lt
  have q : ∀ y ∈ Icc (0 : ℝ) 1, √(1 - C) ≤ √((1 + y) ^ 2 - 4 * C * y) := fun y hy => sqrt_le_sqrt (by
    --> y : ℝ;  hy : y ∈ Icc 0 1  ⊢ 1 - C ≤ (1 + y) ^ 2 - 4 * C * y
    have := ok.pos; have := ok.lt; have := hy.1
    --> this✝¹ : 0 < C;  this✝ : 0 < 1 - C;  this : 0 ≤ y
    have : 0 ≤ C * (1 - y) ^ 2 + (1 - C) * (y * (y + 2)) := by positivity
    linarith)
  have id : ∀ (y : ℝ) (J : ℕ), ∑ n ∈ Finset.range (J + 1), ((n + 1) * p (n + 1) - (2 * n + 1) * (2 * C - 1) * p n + n * p (n - 1)) * y ^ n =
      ((1 + y) ^ 2 - 4 * C * y) * ∑ n ∈ Finset.range J, p n * (n * y ^ (n - 1)) + (1 + y - 2 * C) * ∑ n ∈ Finset.range J, p n * y ^ n +
      p J * (J * y ^ (J - 1) - (2 * J + 1) * (2 * C - 1) * y ^ J) + p (J + 1) * (J + 1) * y ^ J := by
    intro y J; induction J with
    --> y : ℝ
    --> ⊢ ∑ n ∈ Finset.range (0 + 1), … = ((1 + y) ^ 2 - 4 * C * y) * ∑ n ∈ Finset.range 0, p n * (↑n * y ^ (n - 1)) + (1 + y - 2 * C) * ∑ n ∈ Finset.range 0, p n * y ^ n + p 0 * (↑0 * y ^ (0 - 1) - (2 * ↑0 + 1) * (2 * C - 1) * y ^ 0) + p (0 + 1) * (↑0 + 1) * y ^ 0
    | zero => simp; /-> ⊢ p 1 - (2 * C - 1) * p 0 = p 0 * (1 - 2 * C) + p 1 -/ ring
    | succ J ih =>
      --> J0 : 0 < J✝;  z : p J✝ = 0;  z' : p (J✝ + 1) = 0
      --> b : ∀ y ∈ Icc 0 1, |∑ n ∈ Finset.range (J✝ + 1), …| ≤ (1 - C) * ε;  y : ℝ
      --> ih : ∑ n ∈ Finset.range (J + 1), ((↑n + 1) * p (n + 1) - (2 * ↑n + 1) * (2 * C - 1) * p n + ↑n * p (n - 1)) * y ^ n = ((1 + y) ^ 2 - 4 * C * y) * ∑ n ∈ Finset.range J, p n * (↑n * y ^ (n - 1)) + (1 + y - 2 * C) * ∑ n ∈ Finset.range J, p n * y ^ n + p J * (↑J * y ^ (J - 1) - (2 * ↑J + 1) * (2 * C - 1) * y ^ J) + p (J + 1) * (↑J + 1) * y ^ J
      --> ⊢ ∑ n ∈ Finset.range (J + 1 + 1), … = ((1 + y) ^ 2 - 4 * C * y) * ∑ n ∈ Finset.range (J + 1), p n * (↑n * y ^ (n - 1)) + (1 + y - 2 * C) * ∑ n ∈ Finset.range (J + 1), p n * y ^ n + p (J + 1) * (↑(J + 1) * y ^ (J + 1 - 1) - (2 * ↑(J + 1) + 1) * (2 * C - 1) * y ^ (J + 1)) + p (J + 1 + 1) * (↑(J + 1) + 1) * y ^ (J + 1)
      rw [Finset.sum_range_succ, ih]; simp only [Finset.sum_range_succ]
      rcases J with _ | J <;> simp only [Nat.add_sub_cancel] <;> push_cast <;> ring
  intro y hy
  --> y : ℝ;  hy : y ∈ Icc 0 1  ⊢ |1 / √((1 + y) ^ 2 - 4 * C * y) - ∑ n ∈ Finset.range J, p n * y ^ n| ≤ ε
  have m := mvt01 (ε := √(1 - C) * ε) (f := fun y => (∑ n ∈ Finset.range J, p n * y ^ n) * √((1 + y) ^ 2 - 4 * C * y))
    (f' := fun y => (∑ n ∈ Finset.range (J + 1), ((n + 1) * p (n + 1) - (2 * n + 1) * (2 * C - 1) * p n + n * p (n - 1)) * y ^ n) /
      √((1 + y) ^ 2 - 4 * C * y)) (fun y hy => by
      --> hy✝ : y✝ ∈ Icc 0 1
      --> ⊢ HasDerivAt (fun y => (∑ n ∈ Finset.range J, p n * y ^ n) * √((1 + y) ^ 2 - 4 * C * y)) ((∑ n ∈ Finset.range (J + 1), ((↑n + 1) * p (n + 1) - (2 * ↑n + 1) * (2 * C - 1) * p n + ↑n * p (n - 1)) * y ^ n) / √((1 + y) ^ 2 - 4 * C * y)) y
      have r := s0.trans_le (q y hy)
      --> r : 0 < √((1 + y) ^ 2 - 4 * C * y)
      refine ((HasDerivAt.fun_sum fun n _ => (hasDerivAt_pow n y).const_mul (p n)).fun_mul
        (((((hasDerivAt_id' y).const_add 1).fun_pow 2).fun_sub ((hasDerivAt_id' y).const_mul (4 * C))).sqrt (sqrt_pos.1 r).ne')).congr_deriv ?_
      --> ⊢ (∑ i ∈ Finset.range J, p i * (↑i * y ^ (i - 1))) * √((1 + y) ^ 2 - 4 * C * y) + (∑ i ∈ Finset.range J, p i * y ^ i) * ((↑2 * (1 + y) ^ (2 - 1) * 1 - 4 * C * 1) / (2 * √((1 + y) ^ 2 - 4 * C * y))) = … / √((1 + y) ^ 2 - 4 * C * y)
      have r2 := sq_sqrt (sqrt_pos.1 r).le
      --> r2 : √((1 + y) ^ 2 - 4 * C * y) ^ 2 = (1 + y) ^ 2 - 4 * C * y
      rw [id, z, z']
      --> ⊢ … = (((1 + y) ^ 2 - 4 * C * y) * ∑ n ∈ Finset.range J, p n * (↑n * y ^ (n - 1)) + (1 + y - 2 * C) * ∑ n ∈ Finset.range J, p n * y ^ n + 0 * (↑J * y ^ (J - 1) - (2 * ↑J + 1) * (2 * C - 1) * y ^ J) + 0 * (↑J + 1) * y ^ J) / √((1 + y) ^ 2 - 4 * C * y)
      generalize √((1 + y) ^ 2 - 4 * C * y) = R at *
      --> R : ℝ;  r : 0 < R;  r2 : R ^ 2 = (1 + y) ^ 2 - 4 * C * y
      --> ⊢ … * R + (∑ i ∈ Finset.range J, p i * y ^ i) * (… / (2 * R)) = … / R
      generalize ∑ n ∈ Finset.range J, p n * (n * y ^ (n - 1)) = D
      --> D : ℝ  ⊢ D * R + … = (((1 + y) ^ 2 - 4 * C * y) * D + … + … + 0 * (↑J + 1) * y ^ J) / R
      rw [← r2]; norm_num; field_simp; /-> ⊢ D * R ^ 2 * 2 + (∑ x ∈ Finset.range J, p x * y ^ x) * (2 * (1 + y) - 4 * C) = 2 * (D * R ^ 2 + (∑ x ∈ Finset.range J, p x * y ^ x) * (1 + y - 2 * C)) -/ ring)
    (fun y hy => by
      --> hy✝ : y✝ ∈ Icc 0 1
      --> ⊢ |(∑ n ∈ Finset.range (J + 1), ((↑n + 1) * p (n + 1) - (2 * ↑n + 1) * (2 * C - 1) * p n + ↑n * p (n - 1)) * y ^ n) / √((1 + y) ^ 2 - 4 * C * y)| ≤ √(1 - C) * ε
      rw [abs_div, abs_of_nonneg (sqrt_nonneg _)]
      --> ⊢ |∑ n ∈ Finset.range (J + 1), …| / √((1 + y) ^ 2 - 4 * C * y) ≤ √(1 - C) * ε
      exact (div_le_div₀ (mul_nonneg ok.lt.le ε0) (b y hy) s0 (q y hy)).trans_eq (by rw [mul_div_right_comm, div_sqrt])) hy
  --> m : |(∑ n ∈ Finset.range J, p n * y ^ n) * √((1 + y) ^ 2 - 4 * C * y) - (∑ n ∈ Finset.range J, p n * 0 ^ n) * √((1 + 0) ^ 2 - 4 * C * 0)| ≤ √(1 - C) * ε
  have r := s0.trans_le (q y hy)
  --> r : 0 < √((1 + y) ^ 2 - 4 * C * y)
  have : ∑ n ∈ Finset.range J, p n * (0 : ℝ) ^ n = 1 := by
    rw [Finset.sum_eq_single_of_mem 0 (Finset.mem_range.2 J0) fun n _ h => by simp [h]]; /-> ⊢ p 0 * 0 ^ 0 = 1 -/ simp [p0]
  simp only [this, add_zero, one_pow, mul_zero, sub_zero, sqrt_one, mul_one] at m
  --> m : |(∑ n ∈ Finset.range J, p n * y ^ n) * √((1 + y) ^ 2 - 4 * C * y) - 1| ≤ √(1 - C) * ε
  rw [abs_sub_comm, sub_div' r.ne', abs_div, abs_of_pos r, div_le_iff₀' r]
  --> ⊢ |(∑ n ∈ Finset.range J, p n * y ^ n) * √((1 + y) ^ 2 - 4 * C * y) - 1| ≤ √((1 + y) ^ 2 - 4 * C * y) * ε
  exact m.trans (mul_le_mul_of_nonneg_right (q y hy) ε0)

lemma ApxH.tau {J : ℕ} {h : ℕ → ℝ} {ε : ℝ} (ap : ApxH J h ε) :
    ∃ τ : ℝ → ℝ, ∀ x, 0 ≤ x → τ x + τ (x + 1) = 1 / (x + 1) ∧ |τ x - tt J h x| ≤ ε := by
  have ε0 : 0 ≤ ε := (abs_nonneg _).trans (ap 0 (by simp))
  have i : ∀ x : ℝ, 0 ≤ x → HasI (fun t => exp (-(x + 1) * t) / (1 + exp (-t))) (∫ t, exp (-(x + 1) * t) / (1 + exp (-t)) ∂μ) :=
    fun x hx => ⟨((hasI_exp (γ := x + 1) (by positivity)).dom (by fun_prop)
      (fun t _ => ⟨by positivity, div_le_self (exp_pos _).le (by linarith [exp_pos (-t)])⟩) le_rfl).1, rfl⟩
  refine ⟨fun x => ∫ t, exp (-(x + 1) * t) / (1 + exp (-t)) ∂μ, fun x hx => ?_⟩
  --> x : ℝ;  hx : 0 ≤ x
  --> ⊢ (fun x => ∫ (t : ℝ), rexp (-(x + 1) * t) / (1 + rexp (-t)) ∂μ) x + (fun x => ∫ (t : ℝ), rexp (-(x + 1) * t) / (1 + rexp (-t)) ∂μ) (x + 1) = 1 / (x + 1) ∧ |(fun x => ∫ (t : ℝ), rexp (-(x + 1) * t) / (1 + rexp (-t)) ∂μ) x - tt J h x| ≤ ε
  have e := hasI_exp (γ := x + 1) (by positivity)
  --> e : HasI (fun a => rexp (-(x + 1) * a)) (1 / (x + 1))
  constructor
  --> ⊢ (fun x => ∫ (t : ℝ), rexp (-(x + 1) * t) / (1 + rexp (-t)) ∂μ) x + (fun x => ∫ (t : ℝ), rexp (-(x + 1) * t) / (1 + rexp (-t)) ∂μ) (x + 1) = 1 / (x + 1)
  · refine (((i x hx).add (i (x + 1) (by positivity))).congr (fun t _ => ?_) rfl).2.symm.trans e.2
    --> t : ℝ;  x✝ : 0 < t
    --> ⊢ rexp (-(x + 1) * t) / (1 + rexp (-t)) + rexp (-(x + 1 + 1) * t) / (1 + rexp (-t)) = rexp (-(x + 1) * t)
    rw [show -(x + 1 + 1) * t = -(x + 1) * t + -t by ring, exp_add]; /-> ⊢ … + rexp (-(x + 1) * t) * rexp (-t) / (1 + rexp (-t)) = rexp (-(x + 1) * t) -/ field_simp
  --> ⊢ |(fun x => ∫ (t : ℝ), rexp (-(x + 1) * t) / (1 + rexp (-t)) ∂μ) x - tt J h x| ≤ ε
  have s := (i x hx).sub (HasI.sum (s := Finset.range J) fun (n : ℕ) _ => (hasI_exp (γ := x + (n + 1)) (by positivity)).mul (h n))
  --> s : HasI (fun x_1 => rexp (-(x + 1) * x_1) / (1 + rexp (-x_1)) - ∑ i ∈ Finset.range J, h i * rexp (-(x + (↑i + 1)) * x_1)) (∫ (t : ℝ), rexp (-(x + 1) * t) / (1 + rexp (-t)) ∂μ - ∑ i ∈ Finset.range J, h i * (1 / (x + (↑i + 1))))
  simp only [mul_one_div] at s
  --> s : HasI … (… - ∑ x_1 ∈ Finset.range J, h x_1 / (x + (↑x_1 + 1)))
  rw [tt, ← s.2, ← Real.norm_eq_abs]
  --> ⊢ ‖∫ (x_1 : ℝ), (fun x_2 => rexp (-(x + 1) * x_2) / (1 + rexp (-x_2)) - ∑ i ∈ Finset.range J, h i * rexp (-(x + (↑i + 1)) * x_2)) x_1 ∂μ‖ ≤ ε
  refine (norm_integral_le_of_norm_le (e.mul ε).1 (ae_pos.mono fun t ht => ?_)).trans
    ((e.mul ε).2.trans_le (by rw [mul_one_div]; /-> ⊢ ε / (x + 1) ≤ ε -/ exact div_le_self ε0 (by linarith)))
  --> t : ℝ;  ht : 0 < t
  --> ⊢ ‖rexp (-(x + 1) * t) / (1 + rexp (-t)) - ∑ i ∈ Finset.range J, h i * rexp (-(x + (↑i + 1)) * t)‖ ≤ ε * rexp (-(x + 1) * t)
  refine le_of_eq_of_le ?_ (mul_le_mul_of_nonneg_right (ap _ (exp_unit ht.le)) (exp_pos _).le)
  --> ⊢ … = |1 / (1 + rexp (-t)) - ∑ n ∈ Finset.range J, h n * rexp (-t) ^ n| * rexp (-(x + 1) * t)
  conv_rhs => rw [← abs_exp (-(x + 1) * t), ← abs_mul, sub_mul, Finset.sum_mul]
  --> ⊢ … = |1 / (1 + rexp (-t)) * rexp (-(x + 1) * t) - ∑ i ∈ Finset.range J, h i * rexp (-t) ^ i * rexp (-(x + 1) * t)|
  rw [Real.norm_eq_abs]; congr 2
  --> ⊢ rexp (-(x + 1) * t) / (1 + rexp (-t)) = 1 / (1 + rexp (-t)) * rexp (-(x + 1) * t)
  · ring
  --> ⊢ ∑ i ∈ Finset.range J, h i * rexp (-(x + (↑i + 1)) * t) = ∑ i ∈ Finset.range J, h i * rexp (-t) ^ i * rexp (-(x + 1) * t)
  · exact sumc fun n _ => by rw [mul_assoc, ← exp_nat_mul, ← exp_add]; /-> n : ℕ;  x✝ : n < J  ⊢ h n * rexp (-(x + (↑n + 1)) * t) = h n * rexp (↑n * -t + -(x + 1) * t) -/ ring_nf

lemma Lm_moment {J : ℕ} {h : ℕ → ℝ} {α β ε U s t : ℝ} (a : 0 < α) (b : 0 < β) (far : 1 ≤ |β - α| * U)
    (hs : |s - tt J h β| ≤ 2 * ε) (ht : |t - tt J h ((α + β) / 2)| ≤ 2 * ε) :
    |⟪E α, Lm J h β⟫ - (2 / (α + β) ^ 2 + 4 * (β * s - α * t) / ((α - β) * (α + β)))| ≤ 8 * ε * U := by
  rw [abs_sub_comm] at far
  --> far : 1 ≤ |α - β| * U
  have ne : α - β ≠ 0 := fun e => by rw [e] at far; /-> far : 1 ≤ |0| * U;  e : α - β = 0  ⊢ False -/ norm_num at far
  have ε0 : 0 ≤ ε := by linarith [abs_nonneg (s - tt J h β)]
  have e : ⟪E α, Lm J h β⟫ - (2 / (α + β) ^ 2 + 4 * (β * s - α * t) / ((α - β) * (α + β))) =
      (α * (t - tt J h ((α + β) / 2)) - β * (s - tt J h β)) / ((α - β) * ((α + β) / 4)) := by
    simp only [Lm, inner_add_right, inner_sub_right, real_inner_smul_right, inner_sum, E_inner a b, E_inner1 a b]
    --> ⊢ 2 * (1 / (α + β) ^ 2) - 2 * (tt J h 0 + tt J h β) * (1 / (α + β)) + ∑ x ∈ Finset.range J, 2 * (h x / (0 + (↑x + 1)) + h x / (β + (↑x + 1))) * ⟪E α, E (β + 2 * (↑x + 1))⟫ - … = …
    rw [sumc (g := fun n : ℕ => 2 / (α + β) * (h n / (0 + (n + 1)) - h n / ((α + β) / 2 + (n + 1))) +
      2 / (α - β) * (h n / (β + (n + 1)) - h n / ((α + β) / 2 + (n + 1)))) fun n _ => by
        --> n : ℕ;  x✝ : n < J
        --> ⊢ 2 * (h n / (0 + (↑n + 1)) + h n / (β + (↑n + 1))) * ⟪E α, E (β + 2 * (↑n + 1))⟫ = 2 / (α + β) * (h n / (0 + (↑n + 1)) - h n / ((α + β) / 2 + (↑n + 1))) + 2 / (α - β) * (h n / (β + (↑n + 1)) - h n / ((α + β) / 2 + (↑n + 1)))
        rw [E_inner a (by positivity)]; field_simp; /-> ⊢ h n * (β + (↑n + 1) + (0 + (↑n + 1))) * (α + β) * (α + β + 2 * (↑n + 1)) * (α - β) = h n * (α + (β + 2 * (↑n + 1))) * ((β + (↑n + 1)) * (α + β + 2 * (↑n + 1) - 2 * (0 + (↑n + 1))) * (α - β) + (0 + (↑n + 1)) * (α + β) * (α + β + 2 * (↑n + 1) - 2 * (β + (↑n + 1)))) -/ ring]
    --> ⊢ … + ∑ k ∈ Finset.range J, (2 / (α + β) * (h k / (0 + (↑k + 1)) - h k / ((α + β) / 2 + (↑k + 1))) + 2 / (α - β) * (h k / (β + (↑k + 1)) - h k / ((α + β) / 2 + (↑k + 1)))) - … = …
    simp only [Finset.sum_add_distrib, ← Finset.mul_sum, Finset.sum_sub_distrib, ← tt.eq_1]
    --> ⊢ … + (2 / (α + β) * (tt J h 0 - tt J h ((α + β) / 2)) + 2 / (α - β) * (tt J h β - tt J h ((α + β) / 2))) - … = …
    generalize tt J h ((α + β) / 2) = u
    --> u : ℝ
    --> ⊢ … + (2 / (α + β) * (tt J h 0 - u) + 2 / (α - β) * (tt J h β - u)) - … = (α * (t - u) - β * (s - tt J h β)) / ((α - β) * ((α + β) / 4))
    field_simp; /-> ⊢ 2 * ((1 - (α + β) * (tt J h 0 + tt J h β)) * (α - β) + (α + β) * ((tt J h 0 - u) * (α - β) + (α + β) * (tt J h β - u))) - (2 * (α - β) + (α + β) * 4 * (β * s - α * t)) = (α + β) * 4 * (α * (t - u) - β * (s - tt J h β)) -/ ring
  rw [e, abs_div, div_le_iff₀ (by positivity)]
  --> ⊢ |α * (t - tt J h ((α + β) / 2)) - β * (s - tt J h β)| ≤ 8 * ε * U * |(α - β) * ((α + β) / 4)|
  refine (abs_sub _ _).trans ?_
  --> ⊢ |α * (t - tt J h ((α + β) / 2))| + |β * (s - tt J h β)| ≤ 8 * ε * U * |(α - β) * ((α + β) / 4)|
  simp only [abs_mul, abs_of_pos a, abs_of_pos b, abs_of_pos (show 0 < (α + β) / 4 by positivity)]
  --> ⊢ α * |t - tt J h ((α + β) / 2)| + β * |s - tt J h β| ≤ 8 * ε * U * (|α - β| * ((α + β) / 4))
  linarith [mul_le_mul_of_nonneg_left hs b.le, mul_le_mul_of_nonneg_left ht a.le,
    mul_le_mul_of_nonneg_left far (show 0 ≤ ε * (α + β) by positivity)]

lemma Lm_bound (T : H →L[ℝ] H) {J : ℕ} {h : ℕ → ℝ} {β ε d : ℝ} (b : 0 < β) (h1 : ‖T (En 1 β)‖ ≤ d)
    (h2 : ∀ n ≤ J, ‖T (E (β + 2 * n))‖ ≤ ε) : ‖T (Lm J h β)‖ ≤ 2 * d + 8 * (∑ n ∈ Finset.range J, |h n| / (n + 1)) * ε := by
  have h0 : ‖T (E β)‖ ≤ ε := by simpa using h2 0 (by omega)
  have e : Lm J h β = (2 : ℝ) • En 1 β +
      ∑ n ∈ Finset.range J, (2 * (h n / (0 + (n + 1)) + h n / (β + (n + 1)))) • (E (β + 2 * (n + 1)) - E β) := by
    simp only [Lm, tt, smul_sub, Finset.sum_sub_distrib, ← Finset.sum_smul, ← Finset.mul_sum, Finset.sum_add_distrib]; /-> ⊢ 2 • En 1 β - (2 * (∑ n ∈ Finset.range J, h n / (0 + (↑n + 1)) + ∑ n ∈ Finset.range J, h n / (β + (↑n + 1)))) • E β + ∑ n ∈ Finset.range J, … • E (β + 2 * (↑n + 1)) = 2 • En 1 β + (∑ x ∈ Finset.range J, (2 * (h x / (0 + (↑x + 1)) + h x / (β + (↑x + 1)))) • E (β + 2 * (↑x + 1)) - (2 * (∑ n ∈ Finset.range J, h n / (0 + (↑n + 1)) + ∑ n ∈ Finset.range J, h n / (β + (↑n + 1)))) • E β) -/ abel
  rw [e, map_add, map_smul]
  --> ⊢ ‖2 • T (En 1 β) + T (∑ n ∈ Finset.range J, (2 * (h n / (0 + (↑n + 1)) + h n / (β + (↑n + 1)))) • (E (β + 2 * (↑n + 1)) - E β))‖ ≤ …
  refine norm_add_le_of_le (by simpa [norm_smul] using h1) ((norm_map_comb T (b := ε + ε) _ fun n hn => ?_).trans ?_)
  --> n : ℕ;  hn : n < J  ⊢ ‖T (E (β + 2 * (↑n + 1)) - E β)‖ ≤ ε + ε
  · rw [map_sub]; /-> ⊢ ‖T (E (β + 2 * (↑n + 1))) - T (E β)‖ ≤ ε + ε -/ exact norm_sub_le_of_le (by simpa using h2 (n + 1) hn) h0
  --> ⊢ (∑ k ∈ Finset.range J, |2 * (h k / (0 + (↑k + 1)) + h k / (β + (↑k + 1)))|) * (ε + ε) ≤ …
  have ε0 := (norm_nonneg _).trans h0
  --> ε0 : 0 ≤ ε
  refine (mul_le_mul_of_nonneg_right (Finset.sum_le_sum (g := fun n : ℕ => 4 * (|h n| / (n + 1))) fun n _ => ?_) (by positivity)).trans_eq
    (by rw [← Finset.mul_sum]; /-> ⊢ (4 * ∑ i ∈ Finset.range J, |h i| / (↑i + 1)) * (ε + ε) = (8 * ∑ n ∈ Finset.range J, |h n| / (↑n + 1)) * ε -/ ring)
  --> n : ℕ;  x✝ : n ∈ Finset.range J
  --> ⊢ |2 * (h n / (0 + (↑n + 1)) + h n / (β + (↑n + 1)))| ≤ 4 * (|h n| / (↑n + 1))
  have : ∀ x : ℝ, 0 ≤ x → |h n / (x + (n + 1))| ≤ |h n| / (n + 1) := fun x hx => by
    --> x : ℝ;  hx : 0 ≤ x  ⊢ |h n / (x + (↑n + 1))| ≤ |h n| / (↑n + 1)
    rw [abs_div, abs_of_pos (a := x + _) (by positivity)]; gcongr _ / ?_; /-> ⊢ ↑n + 1 ≤ x + (↑n + 1) -/ linarith
  rw [abs_mul, abs_two]; /-> ⊢ 2 * |h n / (0 + (↑n + 1)) + h n / (β + (↑n + 1))| ≤ 4 * (|h n| / (↑n + 1)) -/ linarith [this 0 le_rfl, this β b.le, abs_add_le (h n / (0 + (n + 1))) (h n / (β + (n + 1)))]

lemma tail_bound {N : ℕ} {β c : ℕ → ℝ} {z z' : ℝ} (L : ℕ) (z0 : 0 < z) (hz : z ≤ z') (hβ : ∀ k < N, 0 ≤ β k ∧ 2 * β k ≤ z) :
    |z' ^ 2 * ∑ k ∈ Finset.range N, c k / (z' ^ 2 - β k ^ 2)| ≤
      ∑ j ∈ Finset.range L, |∑ k ∈ Finset.range N, c k * β k ^ (2 * j)| / z ^ (2 * j) +
      2 * ∑ k ∈ Finset.range N, |c k| * (β k / z) ^ (2 * L) := by
  have z1 := z0.trans_le hz
  --> z1 : 0 < z'
  have t : ∀ k < N, (β k / z') ^ 2 ≤ (1 / 2) ^ 2 := fun k hk =>
    pow_le_pow_left₀ (div_nonneg (hβ k hk).1 z1.le) ((div_le_iff₀ z1).2 (by linarith [(hβ k hk).2])) 2
  rw [Finset.mul_sum, sumc (g := fun k => ∑ j ∈ Finset.range L, c k * β k ^ (2 * j) / z' ^ (2 * j) +
    c k * (β k / z') ^ (2 * L) / (1 - (β k / z') ^ 2)), Finset.sum_add_distrib, Finset.sum_comm, Finset.mul_sum]
  --> ⊢ |∑ y ∈ Finset.range L, ∑ x ∈ Finset.range N, c x * β x ^ (2 * y) / z' ^ (2 * y) + ∑ x ∈ Finset.range N, c x * (β x / z') ^ (2 * L) / (1 - (β x / z') ^ 2)| ≤ … + ∑ i ∈ Finset.range N, 2 * (|c i| * (β i / z) ^ (2 * L))
  · refine (abs_add_le _ _).trans (add_le_add ?_ ?_) <;>
      refine (Finset.abs_sum_le_sum_abs _ _).trans (Finset.sum_le_sum fun k hk => ?_)
    --> k : ℕ;  hk : k ∈ Finset.range L
    --> ⊢ |∑ x ∈ Finset.range N, c x * β x ^ (2 * k) / z' ^ (2 * k)| ≤ |∑ k_1 ∈ Finset.range N, c k_1 * β k_1 ^ (2 * k)| / z ^ (2 * k)
    · rw [← Finset.sum_div, abs_div, abs_of_pos (pow_pos z1 _)]; /-> ⊢ |∑ i ∈ Finset.range N, c i * β i ^ (2 * k)| / z' ^ (2 * k) ≤ … -/ gcongr
    --> k : ℕ;  hk : k ∈ Finset.range N
    --> ⊢ |c k * (β k / z') ^ (2 * L) / (1 - (β k / z') ^ 2)| ≤ 2 * (|c k| * (β k / z) ^ (2 * L))
    · have hk := Finset.mem_range.1 hk
      --> hk : k < N
      have := (hβ k hk).1
      --> this : 0 ≤ β k
      rw [abs_div, abs_mul, abs_of_nonneg (a := _ ^ _) (by positivity)]
      --> ⊢ |c k| * (β k / z') ^ (2 * L) / |1 - (β k / z') ^ 2| ≤ 2 * (|c k| * (β k / z) ^ (2 * L))
      calc _ ≤ |c k| * (β k / z) ^ (2 * L) / (1 / 2) := by gcongr; /-> ⊢ 1 / 2 ≤ |1 - (β k / z') ^ 2| -/ exact le_trans (by linarith [t k hk]) (le_abs_self _)
        _ = _ := by ring
  --> ⊢ ∀ k < N, z' ^ 2 * (c k / (z' ^ 2 - β k ^ 2)) = ∑ j ∈ Finset.range L, c k * β k ^ (2 * j) / z' ^ (2 * j) + c k * (β k / z') ^ (2 * L) / (1 - (β k / z') ^ 2)
  · intro k hk
    --> k : ℕ;  hk : k < N
    simp only [mul_div_assoc (c k), ← div_pow, ← Finset.mul_sum]
    --> ⊢ z' ^ 2 * (c k / (z' ^ 2 - β k ^ 2)) = c k * ∑ i ∈ Finset.range L, (β k / z') ^ (2 * i) + c k * ((β k / z') ^ (2 * L) / (1 - (β k / z') ^ 2))
    simp only [pow_mul]
    --> ⊢ z' ^ 2 * (c k / (z' ^ 2 - β k ^ 2)) = c k * ∑ x ∈ Finset.range L, ((β k / z') ^ 2) ^ x + c k * (((β k / z') ^ 2) ^ L / (1 - (β k / z') ^ 2))
    have l := t k hk
    --> l : (β k / z') ^ 2 ≤ (1 / 2) ^ 2
    rw [show z' ^ 2 - β k ^ 2 = z' ^ 2 * (1 - (β k / z') ^ 2) by field_simp]
    --> ⊢ z' ^ 2 * (c k / (z' ^ 2 * (1 - (β k / z') ^ 2))) = …
    generalize (β k / z') ^ 2 = u at l
    --> u : ℝ;  l : u ≤ (1 / 2) ^ 2
    --> ⊢ z' ^ 2 * (c k / (z' ^ 2 * (1 - u))) = c k * ∑ x ∈ Finset.range L, u ^ x + c k * (u ^ L / (1 - u))
    have : 1 - u ≠ 0 := by linarith
    have : u - 1 ≠ 0 := by linarith
    rw [geom_sum_eq (by linarith)]; field_simp; /-> ⊢ c k * (u - 1) = c k * ((1 - u) * (u ^ L - 1) + u ^ L * (u - 1)) -/ ring

lemma sum_blocks (f : ℕ → ℝ) (b n : ℕ) :
    ∑ q ∈ Finset.range n, ∑ j ∈ Finset.range b, f (b * q + j) = ∑ l ∈ Finset.range (b * n), f l := by
  induction n with
  | zero => simp
  | succ n ih => rw [Finset.sum_range_succ, ih, Nat.mul_succ, Finset.sum_range_add]

lemma prod_blocks (f : ℕ → ℝ) (b n : ℕ) :
    ∏ q ∈ Finset.range n, ∏ j ∈ Finset.range b, f (b * q + j) = ∏ l ∈ Finset.range (b * n), f l := by
  induction n with
  | zero => simp
  | succ n ih => rw [Finset.prod_range_succ, ih, Nat.mul_succ, Finset.prod_range_add]

lemma sum_extend {f : ℕ → ℝ} {a b : ℕ} (h : a ≤ b) (z : ∀ n, a ≤ n → f n = 0) :
    ∑ n ∈ Finset.range a, f n = ∑ n ∈ Finset.range b, f n :=
  Finset.sum_subset (Finset.range_mono h) fun n _ hn => z n (by simpa using hn)

lemma linear_ext (P : H → H → Prop) (z : P 0 0) (s : ∀ F G F' G' (t : ℝ), P F G → P F' G' → P (F + t • F') (G + t • G'))
    {N : ℕ} {β : ℕ → ℝ} (c : ℕ → ℝ) {A : ℕ → H} {ε : ℝ} (h : ∀ k < N, ∃ L, P (E (β k)) L ∧ ‖L - A k‖ ≤ ε) :
    ∃ L, P (comb N β c) L ∧ ‖L - ∑ k ∈ Finset.range N, c k • A k‖ ≤ (∑ k ∈ Finset.range N, |c k|) * ε := by
  choose! L a b using h
  --> L : ℕ → ↥H;  a : ∀ k < N, P (E (β k)) (L k);  b : ∀ k < N, ‖L k - A k‖ ≤ ε
  refine ⟨∑ k ∈ Finset.range N, c k • L k, ?_, by simpa only [smul_sub, Finset.sum_sub_distrib] using norm_comb c b⟩
  --> ⊢ P (comb N β c) (∑ k ∈ Finset.range N, c k • L k)
  clear b
  induction N with
  --> a : ∀ k < 0, P (E (β k)) (L k)  ⊢ P (comb 0 β c) (∑ k ∈ Finset.range 0, c k • L k)
  | zero => exact z
  --> ih : (∀ k < N, P (E (β k)) (L k)) → P (comb N β c) (∑ k ∈ Finset.range N, c k • L k)
  --> a : ∀ k < N + 1, P (E (β k)) (L k)  ⊢ P (comb (N + 1) β c) (∑ k ∈ Finset.range (N + 1), c k • L k)
  | succ N ih => simp only [comb, Finset.sum_range_succ]; /-> ⊢ P (∑ k ∈ Finset.range N, c k • E (β k) + c N • E (β N)) (∑ k ∈ Finset.range N, c k • L k + c N • L N) -/ exact s _ _ _ _ _ (ih fun k hk => a k (by omega)) (a N (by omega))

lemma isLog_zero : IsLog 0 0 := (Lp.coeFn_zero ℝ 2 μ).mono fun x e => by rw [e]; /-> ⊢ 0 x = log (1 + x) * 0 x -/ simp

/-! ## What the numerical facts say -/

open Numerics

structure Setup : Prop where
  nc0 : 0 < nc
  ok : ∀ i < nc, OK (C i)
  degs : ∀ j < nc + 1, 0 < sr j ∧ deg j ≤ J
  defK : ∀ i < nc, defectK i ≤ (1 - C i) * epsK
  defH : ∑ n ∈ Finset.range (J + 1), |h n + (if n = 0 then -1 else h (n - 1)) - mix nc n ampH 0| + |ampH| * smallMax nc ≤ epsH
  ends : 0 < rho ∧ «first» < M - 1 ∧ U ≤ 2 * al 0 ∧ al «first» ≤ U ∧ Z J ≤ al (M - 1)
  even : N % 2 = 0 ∧ J % 2 = 0
  als : (∀ l < M, al l % 3 = 2) ∧ ∀ l < M - 1, al l < al (l + 1)
  bts : ∀ k < N, bt k % 3 = 1 ∧ al «first» ≤ bt k ∧ bt k + V * Jh ≤ al (M - 1) ∧ 2 * bt k ≤ Z J
  offs : off 0 = 0 ∧ off chains = N ∧ ∀ s < chains, off s < off (s + 1) ∧
    ∀ j < off (s + 1) - off s - 1, bt (off s + j + 1) = bt (off s + j) + V
  wide : ∀ l < M - 1, l < «first» ∨ widest l ≤ epsB * plusAt l

def αr (l : ℕ) : ℝ := al l / U
def βr (k : ℕ) : ℝ := bt k / U
def psi (i : ℕ) : H := comb N βr (c i)
def rt (i : ℕ) : H := comb N βr (uu i) + comb J zz (ss i) + ∑ k ∈ Finset.range N, c i k • Lm Jh h (βr k)

lemma V_cast : (V : ℝ) = 2 * U := by simp [V]
lemma Z_cast (n : ℕ) : (Z n : ℝ) = zz n * U := by simp [Z, zz]
lemma Z_mod (n : ℕ) : Z n % 3 = 0 := by rw [Z, U, mul_left_comm]; /-> ⊢ 3 * ((2 * n + 1) * rho) % 3 = 0 -/ exact Nat.mul_mod_right _ _
lemma eps_pos : 0 < epsK ∧ 0 < epsH ∧ 0 < epsB := by unfold epsK epsH epsB; /-> ⊢ 0 < (1 / 2) ^ epsBits 0 ∧ 0 < (1 / 2) ^ epsBits 1 ∧ 0 < (1 / 2) ^ epsBits 2 -/ refine ⟨?_, ?_, ?_⟩ <;> positivity
lemma c1_ge {i : ℕ} (hi : i < nc) : ∑ k ∈ Finset.range N, |c i k| ≤ c1 :=
  Finset.single_le_sum (f := fun i => ∑ k ∈ Finset.range N, |c i k|) (fun _ _ => by positivity) (Finset.mem_range.2 hi)

lemma bin_eq (j n : ℕ) : binB j n = (-1) ^ n * ((sb j).choose n : ℝ) ∧ binC j n = (sc j).choose n := by
  induction n with
  --> ⊢ binB j 0 = (-1) ^ 0 * ↑((sb j).choose 0) ∧ binC j 0 = ↑((sc j).choose 0)
  | zero => rw [binB, binC]; /-> ⊢ (if 0 = 0 then 1 else -binB j (0 - 1) * ↑(sb j - (0 - 1)) / ↑0) = (-1) ^ 0 * ↑((sb j).choose 0) ∧ (if 0 = 0 then 1 else binC j (0 - 1) * ↑(sc j - (0 - 1)) / ↑0) = ↑((sc j).choose 0) -/ simp
  | succ n ih =>
    --> ih : binB j n = (-1) ^ n * ↑((sb j).choose n) ∧ binC j n = ↑((sc j).choose n)
    --> ⊢ binB j (n + 1) = (-1) ^ (n + 1) * ↑((sb j).choose (n + 1)) ∧ binC j (n + 1) = ↑((sc j).choose (n + 1))
    have : ∀ b : ℕ, (b.choose (n + 1) : ℝ) = b.choose n * (b - n : ℕ) / (n + 1 : ℕ) := fun b => by
      --> b : ℕ  ⊢ ↑(b.choose (n + 1)) = ↑(b.choose n) * ↑(b - n) / ↑(n + 1)
      rw [eq_div_iff (by positivity)]; /-> ⊢ ↑(b.choose (n + 1)) * ↑(n + 1) = ↑(b.choose n) * ↑(b - n) -/ exact_mod_cast Nat.choose_succ_right_eq b n
    rw [binB, binC, if_neg n.succ_ne_zero, if_neg n.succ_ne_zero, Nat.add_sub_cancel, ih.1, ih.2, this, this]
    --> ⊢ -((-1) ^ n * ↑((sb j).choose n)) * ↑(sb j - n) / ↑(n + 1) = (-1) ^ (n + 1) * (↑((sb j).choose n) * ↑(sb j - n) / ↑(n + 1)) ∧ ↑((sc j).choose n) * ↑(sc j - n) / ↑(n + 1) = ↑((sc j).choose n) * ↑(sc j - n) / ↑(n + 1)
    exact ⟨by ring, rfl⟩

lemma plus_eq (x : ℕ) : plus x = ∏ l ∈ Finset.range M, ((x : ℝ) + al l) := by
  simp only [plus, Nat.cast_add]; /-> ⊢ ∏ x_1 ∈ Finset.range M8, ∏ x_2 ∈ Finset.range 8, (↑x + ↑(al (8 * x_1 + x_2))) = … -/ exact prod_blocks (fun l => (x : ℝ) + al l) 8 M8
lemma minus_eq (x : ℕ) : minus x = ∏ l ∈ Finset.range M, if x = al l then 1 else (x : ℝ) - al l :=
  prod_blocks (fun l => if x = al l then 1 else (x : ℝ) - al l) 8 M8
lemma p_zero {i n : ℕ} (l : deg i ≤ n) : p i n = 0 := if_neg l.not_gt
lemma h_zero {n : ℕ} (l : Jh ≤ n) : h n = 0 := if_neg l.not_gt

lemma sum_pairs {f g : ℕ → ℝ} {n : ℕ} (e : n % 2 = 0) (a : ∀ q, 2 * q + 1 < n → g q = f (2 * q) + f (2 * q + 1)) :
    ∑ q ∈ Finset.range (n / 2), g q = ∑ k ∈ Finset.range n, f k := by
  conv_rhs => rw [show n = 2 * (n / 2) by omega, ← sum_blocks]
  --> ⊢ ∑ q ∈ Finset.range (n / 2), g q = ∑ q ∈ Finset.range (n / 2), ∑ j ∈ Finset.range 2, f (2 * q + j)
  exact sumc fun q hq => by simp [a q (by omega), Finset.sum_range_succ]

namespace Setup
variable (S : Setup)
include S

lemma U1 : 0 < U := by have := S.ends.1; unfold U; /-> this : 0 < rho  ⊢ 0 < 3 * rho -/ omega
lemma U0 : (0 : ℝ) < U := Nat.cast_pos.2 S.U1
lemma zz_eq (n : ℕ) : zz n = Z n / U := by rw [Z_cast, mul_div_cancel_right₀ _ S.U0.ne']
lemma J0 : 0 < J := (Nat.succ_pos _).trans_le (S.degs 0 (by omega)).2

lemma small_le {j : ℕ} (hj : j < nc + 1) {y : ℝ} (hy : y ∈ Icc (0 : ℝ) 1) (L : ℕ) (hL : J ≤ L) :
    |∑ n ∈ Finset.range L, small j n * y ^ n| ≤ smallMax j :=
  small_sum (S.degs j hj).1 (fun n => by simp only [small, bin_eq]; rfl) ((S.degs j hj).2.trans hL) hy

lemma apxK {i : ℕ} (hi : i < nc) : ApxK (C i) J (p i) epsK := by
  have d := (S.degs i (by omega)).2
  --> d : deg i ≤ J
  exact apxK_of (S.ok i hi) S.J0 (by simp [p, deg]) (p_zero d) (p_zero (by omega))
    fun y hy => mix_sum hy (S.small_le (j := i) (by omega) hy) (S.defK i hi)

lemma apxH : ApxH Jh h epsH := by
  have d : Jh ≤ J := (S.degs nc (by omega)).2
  intro y hy
  --> y : ℝ;  hy : y ∈ Icc 0 1  ⊢ |1 / (1 + y) - ∑ n ∈ Finset.range Jh, h n * y ^ n| ≤ epsH
  rw [sum_extend d fun n l => by rw [h_zero l, zero_mul]]
  --> ⊢ |1 / (1 + y) - ∑ n ∈ Finset.range J, h n * y ^ n| ≤ epsH
  exact apxH_of (h_zero d) (fun y hy => mix_sum (A := ampH) (B := 0) hy (S.small_le (j := nc) (by omega) hy)
    (by rw [abs_zero, add_zero]; exact S.defH)) y hy

lemma al_lt {l j : ℕ} (a : l < j) (b : j < M) : al l < al j := by
  induction j, a using Nat.le_induction with
  --> b : l.succ < M  ⊢ al l < al l.succ
  | base => exact S.als.2 l (by omega)
  --> hmn✝ : l.succ ≤ j;  ih : j < M → al l < al j;  b : j + 1 < M  ⊢ al l < al (j + 1)
  | succ j _ ih => exact (ih (by omega)).trans (S.als.2 j (by omega))

lemma half {l x : ℕ} (hl : l < M) (hx : al l ≤ x) : 1 / 2 ≤ (x : ℝ) / U := by
  have : al 0 ≤ al l := by rcases l.eq_zero_or_pos with e | e; /-> e : l = 0 -/ exacts [e ▸ le_rfl, (S.al_lt e hl).le]
  have := S.ends.2.2.1
  --> this : U ≤ 2 * al 0
  rw [div_le_div_iff₀ two_pos S.U0]; norm_cast; /-> ⊢ 1 * U ≤ x * 2 -/ omega

lemma βhalf {k : ℕ} (hk : k < N) : 1 / 2 ≤ βr k := S.half (by have := S.ends.2.1; omega) (S.bts k hk).2.1
lemma β0 {k : ℕ} (hk : k < N) : 0 < βr k := by linarith [S.βhalf hk]

lemma ne {x y : ℕ} (n : x ≠ y) : (x : ℝ) / U ≠ y / U := fun e => n (Nat.cast_injective ((div_left_inj' S.U0.ne').1 e))
lemma bt_ne {k l : ℕ} (hk : k < N) (hl : l < M) : bt k ≠ al l := by have := (S.bts k hk).1; have := S.als.1 l hl; /-> this✝ : bt k % 3 = 1;  this : al l % 3 = 2 -/ omega
lemma Z_ne (n : ℕ) {l : ℕ} (hl : l < M) : Z n ≠ al l := by have := Z_mod n; have := S.als.1 l hl; /-> this✝ : Z n % 3 = 0;  this : al l % 3 = 2 -/ omega
lemma zz_ne {k : ℕ} (hk : k < N) (n : ℕ) : zz n ≠ βr k := by
  rw [S.zz_eq]; /-> ⊢ ↑(Z n) / ↑U ≠ βr k -/ exact S.ne (by have := Z_mod n; have := (S.bts k hk).1; /-> this✝ : Z n % 3 = 0;  this : bt k % 3 = 1  ⊢ Z n ≠ bt k -/ omega)

lemma apart {k l : ℕ} (hk : k < N) (hl : l < M) : 1 ≤ |βr k - αr l| * U := by
  rw [βr, αr, ← sub_div, abs_div, abs_of_pos S.U0, div_mul_cancel₀ _ S.U0.ne']
  --> ⊢ 1 ≤ |↑(bt k) - ↑(al l)|
  exact_mod_cast Int.one_le_abs (z := (bt k : ℤ) - al l) (by have := S.bt_ne hk hl; /-> this : bt k ≠ al l  ⊢ ↑(bt k) - ↑(al l) ≠ 0 -/ omega)

lemma al_ne {l j : ℕ} (hl : l < M) (hj : j < M) (n : l ≠ j) : al l ≠ al j := by
  rcases n.lt_or_gt with a | a; /-> a : l < j -/ exacts [(S.al_lt a hj).ne, (S.al_lt a hl).ne']

lemma test : Test M αr W := by
  refine ⟨fun l hl => S.half hl le_rfl, fun l hl j hj e => by_contra fun n => S.ne (S.al_ne hl hj n) e, fun l hl => ?_⟩
  --> l : ℕ;  hl : l < M
  --> ⊢ W l = (αr l + αr l) * ∏ j ∈ (Finset.range M).erase l, (αr l + αr j) / (αr l - αr j)
  rw [W, plusAt, plus_eq, minus_eq, ← Finset.prod_div_distrib, ← Finset.mul_prod_erase _ _ (Finset.mem_range.2 hl),
    if_pos rfl, div_one, mul_div_right_comm, add_div]
  --> ⊢ ((↑(al l) / ↑U + ↑(al l) / ↑U) * ∏ x ∈ (Finset.range M).erase l, (↑(al l) + ↑(al x)) / if al l = al x then 1 else ↑(al l) - ↑(al x)) = …
  congr 1
  --> ⊢ (∏ x ∈ (Finset.range M).erase l, …) = …
  refine Finset.prod_congr rfl fun j hj => ?_
  --> j : ℕ;  hj : j ∈ (Finset.range M).erase l
  --> ⊢ ((↑(al l) + ↑(al j)) / if al l = al j then 1 else ↑(al l) - ↑(al j)) = (αr l + αr j) / (αr l - αr j)
  rw [Finset.mem_erase, Finset.mem_range] at hj
  --> hj : j ≠ l ∧ j < M
  rw [if_neg (S.al_ne hl hj.2 hj.1.symm), αr, αr, ← add_div, ← sub_div, div_div_div_cancel_right₀ S.U0.ne']

lemma Bl_eq (x : ℕ) : Bl M αr (x / U) = ∏ l ∈ Finset.range M, ((x : ℝ) - al l) / (x + al l) :=
  Finset.prod_congr rfl fun l _ => by rw [αr, ← add_div, ← sub_div, div_div_div_cancel_right₀ S.U0.ne']

lemma Bl_le {x : ℕ} (a : al «first» ≤ x) (b : x ≤ al (M - 1)) : |Bl M αr (x / U)| ≤ epsB := by
  have : ∀ m, «first» < m → x ≤ al m → ∃ l, «first» ≤ l ∧ l < m ∧ al l ≤ x ∧ x ≤ al (l + 1) := by
    intro m hm
    --> m : ℕ;  hm : first < m
    induction m, hm using Nat.le_induction with
    --> ⊢ x ≤ al first.succ → ∃ l, first ≤ l ∧ l < first.succ ∧ al l ≤ x ∧ x ≤ al (l + 1)
    | base => exact fun e => ⟨_, le_rfl, by omega, a, e⟩
    | succ m hm ih =>
      --> hm : first.succ ≤ m;  ih : x ≤ al m → ∃ l, first ≤ l ∧ l < m ∧ al l ≤ x ∧ x ≤ al (l + 1)
      --> ⊢ x ≤ al (m + 1) → ∃ l, first ≤ l ∧ l < m + 1 ∧ al l ≤ x ∧ x ≤ al (l + 1)
      intro e
      --> e : x ≤ al (m + 1)
      rcases le_total (al m) x with l | l
      --> l : al m ≤ x
      · exact ⟨m, by omega, by omega, l, e⟩
      --> l : x ≤ al m
      · obtain ⟨k, u, v, w⟩ := ih l; /-> k : ℕ;  u : first ≤ k;  v : k < m;  w : al k ≤ x ∧ x ≤ al (k + 1) -/ exact ⟨k, u, by omega, w⟩
  obtain ⟨l, l1, l2, l3, l4⟩ := this _ S.ends.2.1 b
  --> l : ℕ;  l1 : first ≤ l;  l2 : l < M - 1;  l3 : al l ≤ x;  l4 : x ≤ al (l + 1)
  have l0 : 0 < al l := by have := S.als.1 l (by omega); /-> this : al l % 3 = 2 -/ omega
  refine le_trans ?_ ((div_le_iff₀ (by rw [plusAt, plus_eq]; positivity)).2 ((S.wide l l2).resolve_left l1.not_gt))
  --> ⊢ |Bl M αr (↑x / ↑U)| ≤ widest l / plusAt l
  rw [S.Bl_eq, Finset.abs_prod, widest, prod_blocks (fun j => ((max (al (l + 1) - al j) (al j - al l) : ℕ) : ℝ)), ← M, plusAt, plus_eq,
    ← Finset.prod_div_distrib]
  --> ⊢ ∏ x_1 ∈ Finset.range M, |(↑x - ↑(al x_1)) / (↑x + ↑(al x_1))| ≤ ∏ x ∈ Finset.range M, ↑(max (al (l + 1) - al x) (al x - al l)) / (↑(al l) + ↑(al x))
  refine Finset.prod_le_prod (fun _ _ => abs_nonneg _) fun j _ => ?_
  --> j : ℕ;  x✝ : j ∈ Finset.range M
  --> ⊢ |(↑x - ↑(al j)) / (↑x + ↑(al j))| ≤ ↑(max (al (l + 1) - al j) (al j - al l)) / (↑(al l) + ↑(al j))
  rw [abs_div, abs_of_nonneg (a := _ + _) (by positivity)]
  --> ⊢ |↑x - ↑(al j)| / (↑x + ↑(al j)) ≤ ↑(max (al (l + 1) - al j) (al j - al l)) / (↑(al l) + ↑(al j))
  refine div_le_div₀ (by positivity) ?_ (by positivity) (by gcongr)
  --> ⊢ |↑x - ↑(al j)| ≤ ↑(max (al (l + 1) - al j) (al j - al l))
  rw [abs_sub_le_iff, sub_le_iff_le_add, sub_le_iff_le_add]; norm_cast; /-> ⊢ x ≤ max (al (l + 1) - al j) (al j - al l) + al j ∧ al j ≤ max (al (l + 1) - al j) (al j - al l) + x -/ omega

lemma Co_le {x : ℕ} (a : al «first» ≤ x) (b : x ≤ al (M - 1)) : ‖Co M αr W (E (x / U))‖ ≤ epsB :=
  (S.test.Co_E (S.half (by have := S.ends.2.1; omega) a)).trans (S.Bl_le a b)

lemma Co_z (n : ℕ) (hn : n < J) : ‖Co M αr W (E (zz n))‖ ≤ epsB := by
  rw [S.zz_eq]
  --> ⊢ ‖(Co M αr W) (E (↑(Z n) / ↑U))‖ ≤ epsB
  exact S.Co_le (S.ends.2.2.2.1.trans (Nat.le_mul_of_pos_left _ (by omega))) (le_trans (by unfold Z; gcongr) S.ends.2.2.2.2)

lemma Co_β (k : ℕ) (hk : k < N) : ‖Co M αr W (E (βr k))‖ ≤ epsB :=
  S.Co_le (S.bts k hk).2.1 (le_of_add_le_left (S.bts k hk).2.2.1)

lemma Bl_ratio {x : ℕ} (n : ∀ l < M, x ≠ al l) : Bl M αr (x / U) = minus x / plus x := by
  rw [S.Bl_eq, Finset.prod_div_distrib, ← plus_eq, minus_eq,
    Finset.prod_congr rfl fun l hl => if_neg (n l (Finset.mem_range.1 hl))]

lemma Pr_E {x : ℕ} (x0 : 0 < (x : ℝ) / U) (n : ∀ l < M, x ≠ al l) :
    Pr M αr W (E (x / U)) = ∑ l ∈ Finset.range M, (W l * U * (minus x / plus x / (x - al l))) • E (αr l) := by
  rw [S.test.Pr_E x0 fun l hl => S.ne (n l hl), S.Bl_ratio n]
  --> ⊢ ∑ l ∈ Finset.range M, (W l * (minus x / plus x) / (↑x / ↑U - αr l)) • E (αr l) = …
  exact sumc fun l _ => by congr 1; rw [αr, ← sub_div, div_div_eq_mul_div]; /-> l : ℕ;  x✝ : l < M  ⊢ W l * (minus x / plus x) * ↑U / (↑x - ↑(al l)) = W l * ↑U * (minus x / plus x / (↑x - ↑(al l))) -/ ring

lemma unseen_le {i : ℕ} (hi : i < nc) : ‖Co M αr W (rt i)‖ ≤ unseen i := by
  rw [rt, map_add, map_add, unseen, map_sum]
  --> ⊢ ‖(Co M αr W) (comb N βr (uu i)) + (Co M αr W) (comb J zz (ss i)) + ∑ x ∈ Finset.range N, (Co M αr W) (c i x • Lm Jh h (βr x))‖ ≤ epsB * (∑ k ∈ Finset.range N, |uu i k| + ∑ n ∈ Finset.range J, |ss i n|) + ∑ k ∈ Finset.range N, |c i k| * (2 * (|blB k| * (2 + 2 * ↑M * ↑U)) + 8 * h1 * epsB)
  refine norm_add_le_of_le ((norm_add_le_of_le (norm_map_comb _ _ S.Co_β) (norm_map_comb _ _ S.Co_z)).trans_eq (by ring))
    (norm_sum_le_of_le _ fun k hk => ?_)
  --> k : ℕ;  hk : k ∈ Finset.range N
  --> ⊢ ‖(Co M αr W) (c i k • Lm Jh h (βr k))‖ ≤ |c i k| * (2 * (|blB k| * (2 + 2 * ↑M * ↑U)) + 8 * h1 * epsB)
  have hk := Finset.mem_range.1 hk
  --> hk : k < N
  obtain ⟨-, a, b, -⟩ := S.bts k hk
  --> a : al first ≤ bt k;  b : bt k + V * Jh ≤ al (M - 1)
  rw [map_smul, norm_smul, blB, ← S.Bl_ratio fun l hl => S.bt_ne hk hl]
  --> ⊢ ‖c i k‖ * ‖(Co M αr W) (Lm Jh h (βr k))‖ ≤ |c i k| * (2 * (|Bl M αr (↑(bt k) / ↑U)| * (2 + 2 * ↑M * ↑U)) + 8 * h1 * epsB)
  refine mul_le_mul_of_nonneg_left (Lm_bound (ε := epsB) _ (S.β0 hk)
    (S.test.Co_E1 (S.βhalf hk) S.U0.le fun l hl => S.apart hk hl) fun n hn => ?_) (abs_nonneg _)
  --> n : ℕ;  hn : n ≤ Jh  ⊢ ‖(Co M αr W) (E (βr k + 2 * ↑n))‖ ≤ epsB
  have := S.U0
  --> this : 0 < ↑U
  rw [show βr k + 2 * n = (bt k + V * n : ℕ) / U by push_cast; rw [V_cast, βr]; /-> ⊢ ↑(bt k) / ↑U + 2 * ↑n = (↑(bt k) + 2 * ↑U * ↑n) / ↑U -/ field_simp]
  --> ⊢ ‖(Co M αr W) (E (↑(bt k + V * n) / ↑U))‖ ≤ epsB
  exact S.Co_le (by omega) (le_trans (by gcongr) b)

/-- The numbers that `run` uses for `tau` are all within `2 * epsH` of `tt`. -/
lemma good : ∃ G : ℕ → ℝ → Prop, (∀ t x, G t x → |V * x - tt Jh h (t / V)| ≤ 2 * epsH) ∧
    (∀ t x, G t x → G (t + V) (1 / (t + V : ℕ) - x)) ∧ (∀ t, t % 3 = 0 → G t (tau t)) ∧
    ∀ t, t % 6 = 2 → G t (move (tau0 (t % V)) (t % V) (t / V)) := by
  obtain ⟨τ, hτ⟩ := S.apxH.tau
  --> τ : ℝ → ℝ;  hτ : ∀ (x : ℝ), 0 ≤ x → τ x + τ (x + 1) = 1 / (x + 1) ∧ |τ x - tt Jh h x| ≤ epsH
  have V0 : (0 : ℝ) < V := by rw [V_cast]; /-> ⊢ 0 < 2 * ↑U -/ linarith [S.U0]
  let G := fun (t : ℕ) (x : ℝ) => |V * x - τ (t / V)| ≤ epsH
  have st : ∀ t x, G t x → G (t + V) (1 / (t + V : ℕ) - x) := fun t x g => by
    --> t : ℕ;  x : ℝ;  g : G t x  ⊢ G (t + V) (1 / ↑(t + V) - x)
    simp only [G] at g ⊢
    --> g : |↑V * x - τ (↑t / ↑V)| ≤ epsH  ⊢ |↑V * (1 / ↑(t + V) - x) - τ (↑(t + V) / ↑V)| ≤ epsH
    rw [← abs_neg]; convert g using 2
    --> ⊢ -(↑V * (1 / ↑(t + V) - x) - τ (↑(t + V) / ↑V)) = ↑V * x - τ (↑t / ↑V)
    rw [Nat.cast_add, add_div, div_self V0.ne', eq_sub_of_add_eq' (hτ (t / V) (by positivity)).1]
    --> ⊢ -(↑V * (1 / (↑t + ↑V) - x) - (1 / (↑t / ↑V + 1) - τ (↑t / ↑V))) = ↑V * x - τ (↑t / ↑V)
    field_simp; /-> ⊢ -(↑V * (1 - (↑t + ↑V) * x) - (↑V - (↑t + ↑V) * τ (↑t / ↑V))) = (↑t + ↑V) * (↑V * x - τ (↑t / ↑V)) -/ ring
  have wk : ∀ i t nu de x, 0 < de → G t x → G (t + V * (2 * i)) (x + nu / de - walk i t nu de) := by
    intro i; induction i with
    --> ⊢ ∀ (t : ℕ) (nu de x : ℝ), 0 < de → G t x → G (t + V * (2 * 0)) (x + nu / de - walk 0 t nu de)
    | zero => intro t nu de x _ g; rw [walk]; /-> t : ℕ;  nu de x : ℝ;  a✝ : 0 < de;  g : G t x  ⊢ G (t + V * (2 * 0)) (x + nu / de - if 0 = 0 then nu / de else walk (0 - 1) (t + 2 * V) (nu * ↑((t + V) * (t + 2 * V)) + de * ↑V) (de * ↑((t + V) * (t + 2 * V)))) -/ simpa using g
    | succ i ih =>
      --> i : ℕ
      --> ih : ∀ (t : ℕ) (nu de x : ℝ), 0 < de → G t x → G (t + V * (2 * i)) (x + nu / de - walk i t nu de)
      --> ⊢ ∀ (t : ℕ) (nu de x : ℝ), 0 < de → G t x → G (t + V * (2 * (i + 1))) (x + nu / de - walk (i + 1) t nu de)
      intro t nu de x d g
      --> t : ℕ;  nu de x : ℝ;  d : 0 < de;  g : G t x
      rw [walk]; simp only [if_neg i.succ_ne_zero, Nat.add_sub_cancel]
      --> ⊢ G (t + V * (2 * (i + 1))) (x + nu / de - walk i (t + 2 * V) (nu * ↑((t + V) * (t + 2 * V)) + de * ↑V) (de * ↑((t + V) * (t + 2 * V))))
      have := ih (t + V + V) (nu * ((t + V) * (t + 2 * V) : ℕ) + de * V) (de * ((t + V) * (t + 2 * V) : ℕ)) _
        (by push_cast; positivity) (st _ _ (st _ _ g))
      --> this : G (t + V + V + V * (2 * i)) (1 / ↑(t + V + V) - (1 / ↑(t + V) - x) + (nu * ↑((t + V) * (t + 2 * V)) + de * ↑V) / (de * ↑((t + V) * (t + 2 * V))) - walk i (t + V + V) (nu * ↑((t + V) * (t + 2 * V)) + de * ↑V) (de * ↑((t + V) * (t + 2 * V))))
      rw [show t + V + V = t + 2 * V by ring] at this
      --> this : G (t + 2 * V + V * (2 * i)) (1 / ↑(t + 2 * V) - (1 / ↑(t + V) - x) + … - walk i (t + 2 * V) … (de * ↑((t + V) * (t + 2 * V))))
      convert this using 1
      --> ⊢ t + V * (2 * (i + 1)) = t + 2 * V + V * (2 * i)
      · ring
      --> ⊢ x + nu / de - … = 1 / ↑(t + 2 * V) - (1 / ↑(t + V) - x) + (nu * ↑((t + V) * (t + 2 * V)) + de * ↑V) / (de * ↑((t + V) * (t + 2 * V))) - walk i (t + 2 * V) (nu * ↑((t + V) * (t + 2 * V)) + de * ↑V) (de * ↑((t + V) * (t + 2 * V)))
      · congr 1; push_cast; field_simp; /-> ⊢ (x * de + nu) * (↑t + 2 * ↑V) * (↑t + ↑V) = de * (↑t + ↑V - (↑t + 2 * ↑V) * (1 - x * (↑t + ↑V))) + (nu * (↑t + 2 * ↑V) * (↑t + ↑V) + de * ↑V) -/ ring
  have sh : ∀ i t nu de, 0 < de → walk i t nu de = nu / de + walk i t 0 1 := by
    intro i; induction i with
    --> ⊢ ∀ (t : ℕ) (nu de : ℝ), 0 < de → walk 0 t nu de = nu / de + walk 0 t 0 1
    | zero => intro t nu de _; rw [walk, walk.eq_1 0 t 0]; /-> t : ℕ;  nu de : ℝ;  a✝ : 0 < de  ⊢ (if 0 = 0 then nu / de else walk (0 - 1) (t + 2 * V) (nu * ↑((t + V) * (t + 2 * V)) + de * ↑V) (de * ↑((t + V) * (t + 2 * V)))) = nu / de + if 0 = 0 then 0 / 1 else walk (0 - 1) (t + 2 * V) (0 * ↑((t + V) * (t + 2 * V)) + 1 * ↑V) (1 * ↑((t + V) * (t + 2 * V))) -/ simp
    | succ i ih =>
      --> i : ℕ;  ih : ∀ (t : ℕ) (nu de : ℝ), 0 < de → walk i t nu de = nu / de + walk i t 0 1
      --> ⊢ ∀ (t : ℕ) (nu de : ℝ), 0 < de → walk (i + 1) t nu de = nu / de + walk (i + 1) t 0 1
      intro t nu de d
      --> t : ℕ;  nu de : ℝ;  d : 0 < de
      have g : (0 : ℝ) < ((t + V) * (t + 2 * V) : ℕ) := by push_cast; /-> ⊢ 0 < (↑t + ↑V) * (↑t + 2 * ↑V) -/ positivity
      rw [walk, walk.eq_1 (i + 1) t 0]; simp only [if_neg i.succ_ne_zero, Nat.add_sub_cancel]
      --> ⊢ walk i (t + 2 * V) (nu * ↑((t + V) * (t + 2 * V)) + de * ↑V) (de * ↑((t + V) * (t + 2 * V))) = nu / de + walk i (t + 2 * V) (0 * ↑((t + V) * (t + 2 * V)) + 1 * ↑V) (1 * ↑((t + V) * (t + 2 * V)))
      rw [ih _ _ _ (mul_pos d g), ih _ _ _ (mul_pos one_pos g)]
      --> ⊢ … / (de * ↑((t + V) * (t + 2 * V))) + walk i (t + 2 * V) 0 1 = nu / de + (… / (1 * ↑((t + V) * (t + 2 * V))) + walk i (t + 2 * V) 0 1)
      generalize walk i _ 0 1 = w; field_simp; /-> w : ℝ  ⊢ nu * ↑((t + V) * (t + 2 * V)) + de * ↑V + ↑((t + V) * (t + 2 * V)) * de * w = nu * ↑((t + V) * (t + 2 * V)) + de * (↑((t + V) * (t + 2 * V)) * 0 + ↑V + ↑((t + V) * (t + 2 * V)) * w) -/ ring
  have mv : ∀ t x j, G t x → G (t + V * j) (move x t j) := fun t x j g => by
    --> t : ℕ;  x : ℝ;  j : ℕ;  g : G t x  ⊢ G (t + V * j) (move x t j)
    have a := wk (j / 2) t 0 1 x one_pos g
    --> a : G (t + V * (2 * (j / 2))) (x + 0 / 1 - walk (j / 2) t 0 1)
    rw [zero_div, add_zero] at a
    --> a : G (t + V * (2 * (j / 2))) (x - walk (j / 2) t 0 1)
    unfold move; split_ifs with e
    --> e : j % 2 = 0  ⊢ G (t + V * j) (x - walk (j / 2) t 0 1)
    · rwa [show 2 * (j / 2) = j by omega] at a
    --> e : ¬j % 2 = 0  ⊢ G (t + V * j) (walk (j / 2) t 1 ↑(t + V * j) - x)
    · have b := st _ _ a
      --> b : G (t + V * (2 * (j / 2)) + V) (1 / ↑(t + V * (2 * (j / 2)) + V) - (x - walk (j / 2) t 0 1))
      rw [add_assoc, ← Nat.mul_succ, show (2 * (j / 2)).succ = j by omega] at b
      --> b : G (t + V * j) (1 / ↑(t + V * j) - (x - walk (j / 2) t 0 1))
      have : 0 < j := by omega
      rw [sh _ _ _ _ (by push_cast; positivity)]; convert b using 1; /-> ⊢ 1 / ↑(t + V * j) + walk (j / 2) t 0 1 - x = 1 / ↑(t + V * j) - (x - walk (j / 2) t 0 1) -/ ring
  have base : ∀ t, t % 3 = 0 ∨ t % 6 = 2 → G t (tau0 t) := fun t e => by
    --> t : ℕ;  e : t % 3 = 0 ∨ t % 6 = 2  ⊢ G t (tau0 t)
    simp only [G]
    --> ⊢ |↑V * tau0 t - τ (↑t / ↑V)| ≤ epsH
    rw [abs_sub_comm, tau0, if_pos e, Finset.mul_sum]
    --> ⊢ |τ (↑t / ↑V) - ∑ i ∈ Finset.range Jh, ↑V * (h i / ↑(t + (i + 1) * V))| ≤ epsH
    convert (hτ (t / V) (by positivity)).2 using 3
    --> ⊢ ∑ i ∈ Finset.range Jh, ↑V * (h i / ↑(t + (i + 1) * V)) = tt Jh h (↑t / ↑V)
    exact sumc fun n _ => by push_cast; /-> n : ℕ;  x✝ : n < Jh  ⊢ ↑V * (h n / (↑t + (↑n + 1) * ↑V)) = h n / (↑t / ↑V + (↑n + 1)) -/ field_simp
  have ps : ∀ q s, G (3 * s + V * (stride * q)) (post q s) := by
    intro q s; induction q with
    --> s : ℕ  ⊢ G (3 * s + V * (stride * 0)) (post 0 s)
    | zero => rw [post]; /-> ⊢ G (3 * s + V * (stride * 0)) (if 0 = 0 then tau0 (3 * s) else move (post (0 - 1) s) (3 * s + V * (stride * (0 - 1))) stride) -/ simpa using base _ (by omega)
    | succ q ih =>
      --> s q : ℕ;  ih : G (3 * s + V * (stride * q)) (post q s)
      --> ⊢ G (3 * s + V * (stride * (q + 1))) (post (q + 1) s)
      rw [post, if_neg q.succ_ne_zero, Nat.add_sub_cancel]
      --> ⊢ G (3 * s + V * (stride * (q + 1))) (move (post q s) (3 * s + V * (stride * q)) stride)
      convert mv _ _ stride ih using 1; /-> ⊢ 3 * s + V * (stride * (q + 1)) = 3 * s + V * (stride * q) + V * stride -/ ring
  have V6 : 6 ∣ V := ⟨rho, by unfold V U; /-> ⊢ 2 * (3 * rho) = 6 * rho -/ ring⟩
  refine ⟨G, fun t x g => ?_, st, fun t e => ?_, fun t e => ?_⟩
  --> t : ℕ;  x : ℝ;  g : G t x  ⊢ |↑V * x - tt Jh h (↑t / ↑V)| ≤ 2 * epsH
  · exact (abs_sub_le _ (τ (t / V)) _).trans (by linarith [(hτ (t / V) (by positivity)).2, show |V * x - τ (t / V)| ≤ epsH from g])
  --> t : ℕ;  e : t % 3 = 0  ⊢ G t (tau t)
  · have := Nat.mod_mod_of_dvd t V6
    --> this : t % V % 6 = t % 6
    have a := mv _ _ (t / V % stride) (ps (t / V / stride) (t % V / 3))
    --> a : G (3 * (t % V / 3) + V * (stride * (t / V / stride)) + V * (t / V % stride)) (move (post (t / V / stride) (t % V / 3)) (3 * (t % V / 3) + V * (stride * (t / V / stride))) (t / V % stride))
    rw [show 3 * (t % V / 3) = t % V by omega] at a
    --> a : G (t % V + V * (stride * (t / V / stride)) + V * (t / V % stride)) (move (post (t / V / stride) (t % V / 3)) (t % V + V * (stride * (t / V / stride))) (t / V % stride))
    rwa [add_assoc, ← mul_add, Nat.div_add_mod, Nat.mod_add_div] at a
  --> t : ℕ;  e : t % 6 = 2
  · have a := mv _ _ (t / V) (base (t % V) (Or.inr ((Nat.mod_mod_of_dvd t V6).trans e)))
    --> a : G (t % V + V * (t / V)) (move (tau0 (t % V)) (t % V) (t / V))
    rwa [Nat.mod_add_div] at a

lemma R_eq (i l : ℕ) : R i l = U * (∑ s ∈ Finset.range chains, run i (al l) (off s) (off (s + 1) - off s - 1) 0 +
    ∑ n ∈ Finset.range J, ss i n / (al l + Z n : ℕ)) := by
  rw [R]; congr 2
  --> ⊢ ∑ q ∈ Finset.range (J / 2), (ss2 i q 1 + ss2 i q 0 * ↑(al l)) / (↑(al l + Z (2 * q)) * ↑(al l + Z (2 * q + 1))) = …
  refine sum_pairs S.even.2 fun q _ => ?_
  --> q : ℕ;  x✝ : 2 * q + 1 < J
  --> ⊢ … = ss i (2 * q) / ↑(al l + Z (2 * q)) + ss i (2 * q + 1) / ↑(al l + Z (2 * q + 1))
  have := S.U0; have := zz_pos (2 * q); have := zz_pos (2 * q + 1)
  --> this✝¹ : 0 < ↑U;  this✝ : 0 < zz (2 * q);  this : 0 < zz (2 * q + 1)
  simp only [ss2, Nat.cast_add, Z_cast]; field_simp; /-> ⊢ ↑U * (ss i (2 * q) * zz (2 * q + 1) + ss i (2 * q + 1) * zz (2 * q)) + (ss i (2 * q) + ss i (2 * q + 1)) * ↑(al l) = ss i (2 * q) * (↑(al l) + zz (2 * q + 1) * ↑U) + ss i (2 * q + 1) * (↑(al l) + ↑U * zz (2 * q)) -/ ring

lemma dd_eq (i : ℕ) {l : ℕ} (hl : l < M) : dd i l = W l * U *
    (∑ k ∈ Finset.range N, oB i k / ((bt k : ℝ) - al l) - ∑ n ∈ Finset.range J, oZ i n / ((Z n : ℝ) - al l)) := by
  have n : ∀ {x : ℕ}, x ≠ al l → (x : ℝ) - al l ≠ 0 := fun e => sub_ne_zero.2 (by exact_mod_cast e)
  rw [dd]; congr 2
  --> ⊢ ∑ q ∈ Finset.range (N / 2), (oB2 i q 1 - oB2 i q 0 * ↑(al l)) / ((↑(bt (2 * q)) - ↑(al l)) * (↑(bt (2 * q + 1)) - ↑(al l))) = …
  · refine sum_pairs S.even.1 fun q hq => ?_
    --> q : ℕ;  hq : 2 * q + 1 < N
    --> ⊢ … = oB i (2 * q) / (↑(bt (2 * q)) - ↑(al l)) + oB i (2 * q + 1) / (↑(bt (2 * q + 1)) - ↑(al l))
    have := n (S.bt_ne hq hl); have := n (S.bt_ne (k := 2 * q) (by omega) hl)
    --> this✝ : ↑(bt (2 * q + 1)) - ↑(al l) ≠ 0;  this : ↑(bt (2 * q)) - ↑(al l) ≠ 0
    simp only [oB2]; field_simp; /-> ⊢ oB i (2 * q) * ↑(bt (2 * q + 1)) + oB i (2 * q + 1) * ↑(bt (2 * q)) - (oB i (2 * q) + oB i (2 * q + 1)) * ↑(al l) = oB i (2 * q) * (↑(bt (2 * q + 1)) - ↑(al l)) + oB i (2 * q + 1) * (↑(bt (2 * q)) - ↑(al l)) -/ ring
  --> ⊢ ∑ q ∈ Finset.range (J / 2), (oZ2 i q 1 - oZ2 i q 0 * ↑(al l)) / ((↑(Z (2 * q)) - ↑(al l)) * (↑(Z (2 * q + 1)) - ↑(al l))) = …
  · refine sum_pairs S.even.2 fun q _ => ?_
    --> q : ℕ;  x✝ : 2 * q + 1 < J
    --> ⊢ … = oZ i (2 * q) / (↑(Z (2 * q)) - ↑(al l)) + oZ i (2 * q + 1) / (↑(Z (2 * q + 1)) - ↑(al l))
    have := n (S.Z_ne (2 * q) hl); have := n (S.Z_ne (2 * q + 1) hl)
    --> this✝ : ↑(Z (2 * q)) - ↑(al l) ≠ 0;  this : ↑(Z (2 * q + 1)) - ↑(al l) ≠ 0
    simp only [oZ2]; field_simp; /-> ⊢ oZ i (2 * q) * ↑(Z (2 * q + 1)) + oZ i (2 * q + 1) * ↑(Z (2 * q)) - (oZ i (2 * q) + oZ i (2 * q + 1)) * ↑(al l) = oZ i (2 * q) * (↑(Z (2 * q + 1)) - ↑(al l)) + oZ i (2 * q + 1) * (↑(Z (2 * q)) - ↑(al l)) -/ ring

lemma moment {i l : ℕ} (hi : i < nc) (hl : l < M) : |⟪E (αr l), rt i⟫ - R i l| ≤ errMom := by
  obtain ⟨G, g1, g2, g3, g4⟩ := S.good
  --> G : ℕ → ℝ → Prop;  g1 : ∀ (t : ℕ) (x : ℝ), G t x → |↑V * x - tt Jh h (↑t / ↑V)| ≤ 2 * epsH
  --> g2 : ∀ (t : ℕ) (x : ℝ), G t x → G (t + V) (1 / ↑(t + V) - x);  g3 : ∀ (t : ℕ), t % 3 = 0 → G t (tau t)
  --> g4 : ∀ (t : ℕ), t % 6 = 2 → G t (move (tau0 (t % V)) (t % V) (t / V))
  have U0 := S.U0; have α0 := S.test.pos hl; have a3 := S.als.1 l hl
  --> U0 : 0 < ↑U;  α0 : 0 < αr l;  a3 : al l % 3 = 2
  have a0 : 0 < al l := by omega
  let m := fun k => uu i k * ⟪E (αr l), E (βr k)⟫ + c i k * ⟪E (αr l), Lm Jh h (βr k)⟫
  let e := fun k => |c i k| * (8 * epsH * U)
  let d := fun k => (al l : ℝ) - bt k
  let t := fun k => cv i k / (d k * (al l + bt k : ℕ))
  have d0 : ∀ k < N, (al l : ℝ) - bt k ≠ 0 := fun k hk => sub_ne_zero.2 (by exact_mod_cast (S.bt_ne hk hl).symm)
  have one : ∀ k < N, ∀ x, G (al l + bt k) x →
      |m k - U * ((pb i k + d k * (uu i k + d k * t k)) / (d k * (al l + bt k : ℕ)) - 4 * al l * t k * x)| ≤ e k := by
    intro k hk x g
    --> k : ℕ;  hk : k < N;  x : ℝ;  g : G (al l + bt k) x
    have u := g1 _ _ (g4 (2 * bt k) (by have := (S.bts k hk).1; omega)); have v := g1 _ _ g
    --> u : |↑V * move (tau0 (2 * bt k % V)) (2 * bt k % V) (2 * bt k / V) - tt Jh h (↑(2 * bt k) / ↑V)| ≤ 2 * epsH
    --> v : |↑V * x - tt Jh h (↑(al l + bt k) / ↑V)| ≤ 2 * epsH
    rw [show ((2 * bt k : ℕ) : ℝ) / V = βr k by push_cast; rw [V_cast, βr]; field_simp] at u
    --> u : |↑V * move (tau0 (2 * bt k % V)) (2 * bt k % V) (2 * bt k / V) - tt Jh h (βr k)| ≤ 2 * epsH
    rw [show ((al l + bt k : ℕ) : ℝ) / V = (αr l + βr k) / 2 by push_cast; rw [V_cast, βr, αr]; field_simp] at v
    --> v : |↑V * x - tt Jh h ((αr l + βr k) / 2)| ≤ 2 * epsH
    refine le_of_eq_of_le ?_ (mul_le_mul_of_nonneg_left (Lm_moment α0 (S.β0 hk) (S.apart hk hl) u v) (abs_nonneg (c i k)))
    --> ⊢ … = |c i k| * |⟪E (αr l), Lm Jh h (βr k)⟫ - (2 / (αr l + βr k) ^ 2 + 4 * (βr k * (↑V * move (tau0 (2 * bt k % V)) (2 * bt k % V) (2 * bt k / V)) - αr l * (↑V * x)) / ((αr l - βr k) * (αr l + βr k)))|
    rw [← abs_mul]; congr 1
    --> ⊢ … = c i k * (⟪E (αr l), Lm Jh h (βr k)⟫ - …)
    simp only [m, t, d, pb, cv, E_inner α0 (S.β0 hk)]
    generalize ⟪E (αr l), Lm Jh h (βr k)⟫ = I; generalize move _ _ _ = y
    --> I y : ℝ  ⊢ (long)
    have := d0 k hk
    --> this : ↑(al l) - ↑(bt k) ≠ 0  ⊢ (long)
    push_cast; rw [V_cast, αr, βr]; field_simp; ring
  have ch : ∀ k j, k + j < N → (∀ n < j, bt (k + n + 1) = bt (k + n) + V) → ∃ x, G (al l + bt (k + j)) x ∧ ∀ s,
      |∑ n ∈ Finset.range (j + 1), m (k + n) - U * (run i (al l) k j s - 4 * al l * s * x)| ≤ ∑ n ∈ Finset.range (j + 1), e (k + n) := by
    intro k j; induction j with
    | zero =>
      --> k : ℕ
      --> ⊢ k + 0 < N → (∀ n < 0, bt (k + n + 1) = bt (k + n) + V) → ∃ x, G (al l + bt (k + 0)) x ∧ ∀ (s : ℝ), |∑ n ∈ Finset.range (0 + 1), m (k + n) - ↑U * (run i (al l) k 0 s - 4 * ↑(al l) * s * x)| ≤ ∑ n ∈ Finset.range (0 + 1), e (k + n)
      intro hk _
      --> hk : k + 0 < N;  a✝ : ∀ n < 0, bt (k + n + 1) = bt (k + n) + V
      have g := g3 (al l + bt (k + 0)) (by have := (S.bts _ hk).1; /-> this : bt (k + 0) % 3 = 1  ⊢ (al l + bt (k + 0)) % 3 = 0 -/ omega)
      --> g : G (al l + bt (k + 0)) (tau (al l + bt (k + 0)))
      refine ⟨_, g, fun s => ?_⟩
      --> s : ℝ  ⊢ |… - ↑U * (run i (al l) k 0 s - 4 * ↑(al l) * s * tau (al l + bt (k + 0)))| ≤ …
      rw [run, Finset.sum_range_one, Finset.sum_range_one]
      refine le_of_eq_of_le ?_ (one _ hk _ g)
      simp only [if_true, t, d]; congr 1; push_cast; ring
    | succ j ih =>
      --> k j : ℕ
      --> ih : k + j < N → (∀ n < j, bt (k + n + 1) = bt (k + n) + V) → ∃ x, G (al l + bt (k + j)) x ∧ ∀ (s : ℝ), |∑ n ∈ Finset.range (j + 1), m (k + n) - ↑U * (run i (al l) k j s - 4 * ↑(al l) * s * x)| ≤ ∑ n ∈ Finset.range (j + 1), e (k + n)
      --> ⊢ k + (j + 1) < N → (∀ n < j + 1, bt (k + n + 1) = bt (k + n) + V) → ∃ x, G (al l + bt (k + (j + 1))) x ∧ ∀ (s : ℝ), |∑ n ∈ Finset.range (j + 1 + 1), m (k + n) - ↑U * (run i (al l) k (j + 1) s - 4 * ↑(al l) * s * x)| ≤ ∑ n ∈ Finset.range (j + 1 + 1), e (k + n)
      intro hk b
      --> hk : k + (j + 1) < N;  b : ∀ n < j + 1, bt (k + n + 1) = bt (k + n) + V
      obtain ⟨x, g, r⟩ := ih (by omega) fun n hn => b n (by omega)
      --> x : ℝ;  g : G (al l + bt (k + j)) x
      --> r : ∀ (s : ℝ), |∑ n ∈ Finset.range (j + 1), m (k + n) - ↑U * (run i (al l) k j s - 4 * ↑(al l) * s * x)| ≤ ∑ n ∈ Finset.range (j + 1), e (k + n)
      have g' := g2 _ _ g
      --> g' : G (al l + bt (k + j) + V) (1 / ↑(al l + bt (k + j) + V) - x)
      rw [add_assoc, ← b j (by omega), add_assoc] at g'
      --> g' : G (al l + bt (k + (j + 1))) (1 / ↑(al l + bt (k + (j + 1))) - x)
      refine ⟨_, g', fun s => ?_⟩
      --> s : ℝ
      --> ⊢ |… - ↑U * (run i (al l) k (j + 1) s - 4 * ↑(al l) * s * (1 / ↑(al l + bt (k + (j + 1))) - x))| ≤ …
      rw [run, Finset.sum_range_succ, Finset.sum_range_succ _ (j + 1)]
      refine le_of_eq_of_le ?_ ((abs_add_le _ _).trans (add_le_add (r (t (k + (j + 1)) - s)) (one _ hk _ g')))
      simp only [if_neg j.succ_ne_zero, Nat.add_sub_cancel, t, d]; congr 1
      generalize run _ _ _ _ _ = y
      --> y : ℝ  ⊢ (long)
      have := d0 _ hk
      --> this : ↑(al l) - ↑(bt (k + (j + 1))) ≠ 0  ⊢ (long)
      push_cast; field_simp; ring
  have le : ∀ n s, s + n = chains → off s ≤ N := by
    intro n; induction n with
    --> ⊢ ∀ (s : ℕ), s + 0 = chains → off s ≤ N
    | zero => intro s e; /-> one : ∀ k < N, ∀ (x : ℝ), G (al l + bt k) x → … ≤ e✝ k;  ch : ∀ (k j : ℕ), k + j < N → … → ∃ x, G (al l + bt (k + j)) x ∧ ∀ (s : ℝ), … ≤ ∑ n ∈ Finset.range (j + 1), e✝ (k + n);  s : ℕ;  e : s + 0 = chains -/ rw [show s = chains from e, S.offs.2.1]
    --> n : ℕ;  ih : ∀ (s : ℕ), s + n = chains → off s ≤ N  ⊢ ∀ (s : ℕ), s + (n + 1) = chains → off s ≤ N
    | succ n ih => exact fun s e => (S.offs.2.2 s (by omega)).1.le.trans (ih _ (by omega))
  have all : ∀ n ≤ chains, |∑ k ∈ Finset.range (off n), m k -
      U * ∑ s ∈ Finset.range n, run i (al l) (off s) (off (s + 1) - off s - 1) 0| ≤ ∑ k ∈ Finset.range (off n), e k := by
    intro n; induction n with
    --> ⊢ 0 ≤ chains → |∑ k ∈ Finset.range (off 0), m k - ↑U * ∑ s ∈ Finset.range 0, …| ≤ ∑ k ∈ Finset.range (off 0), e k
    | zero => simp [S.offs.1]
    | succ n ih =>
      --> n : ℕ
      --> ih : n ≤ chains → |∑ k ∈ Finset.range (off n), m k - ↑U * ∑ s ∈ Finset.range n, run i (al l) (off s) (off (s + 1) - off s - 1) 0| ≤ ∑ k ∈ Finset.range (off n), e k
      --> ⊢ n + 1 ≤ chains → |∑ k ∈ Finset.range (off (n + 1)), m k - ↑U * ∑ s ∈ Finset.range (n + 1), …| ≤ ∑ k ∈ Finset.range (off (n + 1)), e k
      intro hn
      --> hn : n + 1 ≤ chains
      obtain ⟨a, b⟩ := S.offs.2.2 n hn
      --> a : off n < off (n + 1);  b : ∀ j < off (n + 1) - off n - 1, bt (off n + j + 1) = bt (off n + j) + V
      have := le (chains - (n + 1)) (n + 1) (by omega)
      --> this : off (n + 1) ≤ N
      obtain ⟨x, -, r⟩ := ch (off n) _ (by omega) b
      --> x : ℝ
      --> r : ∀ (s : ℝ), |∑ n_1 ∈ Finset.range (off (n + 1) - off n - 1 + 1), m (off n + n_1) - ↑U * (run i (al l) (off n) (off (n + 1) - off n - 1) s - 4 * ↑(al l) * s * x)| ≤ ∑ n_1 ∈ Finset.range (off (n + 1) - off n - 1 + 1), e (off n + n_1)
      have q : off (n + 1) = off n + (off (n + 1) - off n - 1 + 1) := by omega
      rw [Finset.sum_range_succ]
      --> ⊢ |… - ↑U * (∑ x ∈ Finset.range n, run i (al l) (off x) (off (x + 1) - off x - 1) 0 + run i (al l) (off n) (off (n + 1) - off n - 1) 0)| ≤ …
      generalize off (n + 1) - off n - 1 = j at *
      --> j : ℕ;  b : ∀ j_1 < j, bt (off n + j_1 + 1) = bt (off n + j_1) + V
      --> r : ∀ (s : ℝ), |∑ n_1 ∈ Finset.range (j + 1), m (off n + n_1) - ↑U * (run i (al l) (off n) j s - 4 * ↑(al l) * s * x)| ≤ ∑ n_1 ∈ Finset.range (j + 1), e (off n + n_1)
      --> q : off (n + 1) = off n + (j + 1)  ⊢ |… - ↑U * (… + run i (al l) (off n) j 0)| ≤ …
      rw [q, Finset.sum_range_add, Finset.sum_range_add e]
      --> ⊢ |∑ x ∈ Finset.range (off n), m x + ∑ x ∈ Finset.range (j + 1), m (off n + x) - …| ≤ ∑ x ∈ Finset.range (off n), e x + ∑ x ∈ Finset.range (j + 1), e (off n + x)
      exact le_of_eq_of_le (by congr 1; ring) ((abs_add_le _ _).trans (add_le_add (ih (by omega)) (r 0)))
  have fin := all chains le_rfl
  --> fin : |∑ k ∈ Finset.range (off chains), m k - ↑U * ∑ s ∈ Finset.range chains, run i (al l) (off s) (off (s + 1) - off s - 1) 0| ≤ ∑ k ∈ Finset.range (off chains), e k
  rw [S.offs.2.1] at fin
  --> fin : |∑ k ∈ Finset.range N, m k - …| ≤ ∑ k ∈ Finset.range N, e k
  refine le_of_eq_of_le ?_ (fin.trans ?_)
  --> ⊢ |⟪E (αr l), rt i⟫ - R i l| = |∑ k ∈ Finset.range N, m k - ↑U * ∑ s ∈ Finset.range chains, run i (al l) (off s) (off (s + 1) - off s - 1) 0|
  · have : ∑ n ∈ Finset.range J, ss i n * ⟪E (αr l), E (zz n)⟫ = U * ∑ n ∈ Finset.range J, ss i n / (al l + Z n : ℕ) := by
      rw [Finset.mul_sum]
      --> ⊢ … = ∑ i_1 ∈ Finset.range J, ↑U * (ss i i_1 / ↑(al l + Z i_1))
      exact sumc fun n _ => by rw [E_inner α0 (zz_pos n), S.zz_eq, αr]; push_cast; /-> n : ℕ;  x✝ : n < J  ⊢ ss i n * (1 / (↑(al l) / ↑U + ↑(Z n) / ↑U)) = ↑U * (ss i n / (↑(al l) + ↑(Z n))) -/ field_simp
    simp only [rt, comb, inner_add_right, inner_sum, real_inner_smul_right, this, m, Finset.sum_add_distrib, S.R_eq]
    --> ⊢ |∑ x ∈ Finset.range N, uu i x * ⟪E (αr l), E (βr x)⟫ + ↑U * ∑ n ∈ Finset.range J, ss i n / ↑(al l + Z n) + ∑ x ∈ Finset.range N, c i x * ⟪E (αr l), Lm Jh h (βr x)⟫ - ↑U * (… + ∑ n ∈ Finset.range J, ss i n / ↑(al l + Z n))| = |∑ x ∈ Finset.range N, uu i x * ⟪E (αr l), E (βr x)⟫ + ∑ x ∈ Finset.range N, c i x * ⟪E (αr l), Lm Jh h (βr x)⟫ - ↑U * ∑ s ∈ Finset.range chains, run i (al l) (off s) (off (s + 1) - off s - 1) 0|
    congr 1; ring
  --> ⊢ ∑ k ∈ Finset.range N, e k ≤ errMom
  · have := eps_pos.2.1
    --> this : 0 < epsH
    rw [← Finset.sum_mul, errMom, mul_comm]; gcongr; /-> ⊢ ∑ i_1 ∈ Finset.range N, |c i i_1| ≤ c1 -/ exact c1_ge hi

lemma seen_le {i : ℕ} (hi : i < nc) : ‖Pr M αr W (rt i)‖ ≤ seen i := by
  refine (S.test.Pr_norm _ (R i) (ee i) fun l hl => S.moment hi hl).trans_eq ?_
  --> ⊢ √(∑ l ∈ Finset.range M, ∑ j ∈ Finset.range M, ee i l * ee i j / (αr l + αr j)) + ∑ l ∈ Finset.range M, (|W l * R i l - ee i l| + |W l| * errMom) = seen i
  rw [seen, gram]; congr 2
  --> ⊢ ∑ l ∈ Finset.range M, … = ↑U * ∑ l ∈ Finset.range M, ee i l * (ee i l / ↑(al l + al l) + 2 * ∑ j ∈ Finset.range l, ee i j / ↑(al l + al j))
  simp only [αr, ← add_div, div_div_eq_mul_div]
  --> ⊢ ∑ x ∈ Finset.range M, ∑ x_1 ∈ Finset.range M, ee i x * ee i x_1 * ↑U / (↑(al x) + ↑(al x_1)) = …
  induction M with
  --> ⊢ ∑ x ∈ Finset.range 0, ∑ x_1 ∈ Finset.range 0, … = ↑U * ∑ l ∈ Finset.range 0, …
  | zero => simp
  | succ n ih =>
    --> n : ℕ
    --> ih : ∑ x ∈ Finset.range n, ∑ x_1 ∈ Finset.range n, ee i x * ee i x_1 * ↑U / (↑(al x) + ↑(al x_1)) = ↑U * ∑ l ∈ Finset.range n, ee i l * (ee i l / ↑(al l + al l) + 2 * ∑ j ∈ Finset.range l, ee i j / ↑(al l + al j))
    --> ⊢ ∑ x ∈ Finset.range (n + 1), ∑ x_1 ∈ Finset.range (n + 1), … = ↑U * ∑ l ∈ Finset.range (n + 1), …
    simp only [Finset.sum_range_succ]
    --> ⊢ ∑ x ∈ Finset.range n, (∑ x_1 ∈ Finset.range n, … + ee i x * ee i n * ↑U / (↑(al x) + ↑(al n))) + (∑ x ∈ Finset.range n, ee i n * ee i x * ↑U / (↑(al n) + ↑(al x)) + ee i n * ee i n * ↑U / (↑(al n) + ↑(al n))) = ↑U * (∑ l ∈ Finset.range n, … + ee i n * (ee i n / ↑(al n + al n) + 2 * ∑ j ∈ Finset.range n, ee i j / ↑(al n + al j)))
    rw [Finset.sum_add_distrib, ih, mul_add, add_assoc]; congr 1
    --> ⊢ ∑ x ∈ Finset.range n, … + … = ↑U * (ee i n * …)
    rw [← add_assoc, ← Finset.sum_add_distrib, mul_add, mul_add, add_comm]
    --> ⊢ … + ∑ x ∈ Finset.range n, (ee i x * ee i n * ↑U / (↑(al x) + ↑(al n)) + ee i n * ee i x * ↑U / (↑(al n) + ↑(al x))) = ↑U * (ee i n * (ee i n / ↑(al n + al n))) + ↑U * (ee i n * (2 * …))
    simp only [Finset.mul_sum]; congr 1
    --> ⊢ ee i n * ee i n * ↑U / (↑(al n) + ↑(al n)) = ↑U * (ee i n * (ee i n / ↑(al n + al n)))
    · push_cast; /-> ⊢ ee i n * ee i n * ↑U / (↑(al n) + ↑(al n)) = ↑U * (ee i n * (ee i n / (↑(al n) + ↑(al n)))) -/ ring
    --> ⊢ … = ∑ i_1 ∈ Finset.range n, ↑U * (ee i n * (2 * (ee i i_1 / ↑(al n + al i_1))))
    · exact sumc fun _ _ => by push_cast; /-> x✝ : x✝¹ < n  ⊢ ee i x✝¹ * ee i n * ↑U / (↑(al x✝¹) + ↑(al n)) + ee i n * ee i x✝¹ * ↑U / (↑(al n) + ↑(al x✝¹)) = ↑U * (ee i n * (2 * (ee i x✝¹ / (↑(al n) + ↑(al x✝¹))))) -/ ring

lemma scale (x : ℝ) (n k : ℕ) : (U : ℝ) ^ 2 * (x / (((Z n : ℝ) - bt k) * (Z n + bt k : ℕ))) = x / (zz n ^ 2 - βr k ^ 2) := by
  rw [S.zz_eq, βr, div_pow, div_pow, ← sub_div, div_div_eq_mul_div]; push_cast; /-> ⊢ ↑U ^ 2 * (x / ((↑(Z n) - ↑(bt k)) * (↑(Z n) + ↑(bt k)))) = x * ↑U ^ 2 / (↑(Z n) ^ 2 - ↑(bt k) ^ 2) -/ ring

lemma Y_eq (i n : ℕ) : Y i n = ∑ k ∈ Finset.range N, c i k / (zz n ^ 2 - βr k ^ 2) := by
  simp only [Y, Finset.mul_sum, S.scale]

lemma dual (i : ℕ) : ‖Sadj (Sop (psi i)) - comb M αr (dd i)‖ ≤ errDual i := by
  have U0 := S.U0
  --> U0 : 0 < ↑U
  have a := dual_op (g := gg) (T := tailY i) S.J0 (fun k hk => S.β0 hk) (fun k hk => S.zz_ne hk)
    (fun k hk => odd_sum fun n e => by
      --> k : ℕ;  hk : k < N;  n : ℤ;  e : ↑n = βr k  ⊢ False
      have : n * (U : ℤ) = bt k := by exact_mod_cast (eq_div_iff U0.ne').1 e
      rw [U, Nat.cast_mul, mul_left_comm] at this
      --> this : ↑3 * (n * ↑rho) = ↑(bt k)
      have := (S.bts k hk).1; push_cast at *; omega) (S.Y_eq i) fun n hn => by
    --> n : ℕ;  hn : J ≤ n  ⊢ |zz n ^ 2 * Y i n| ≤ tailY i
    have t := tail_bound (N := N) (β := fun k => bt k) (c := c i) (z := Z J) (z' := Z n) (32 * blocks)
      (by rw [Z_cast]; exact mul_pos (zz_pos _) U0) (by unfold Z; /-> ⊢ ↑((2 * J + 1) * U) ≤ ↑((2 * n + 1) * U) -/ gcongr)
      fun k hk => ⟨by positivity, by exact_mod_cast (S.bts k hk).2.2.2⟩
    --> t : |↑(Z n) ^ 2 * ∑ k ∈ Finset.range N, c i k / (↑(Z n) ^ 2 - ↑(bt k) ^ 2)| ≤ ∑ j ∈ Finset.range (32 * blocks), |∑ k ∈ Finset.range N, c i k * ↑(bt k) ^ (2 * j)| / ↑(Z J) ^ (2 * j) + 2 * ∑ k ∈ Finset.range N, |c i k| * (↑(bt k) / ↑(Z J)) ^ (2 * (32 * blocks))
    refine le_of_eq_of_le ?_ (t.trans_eq ?_)
    --> ⊢ |zz n ^ 2 * Y i n| = |↑(Z n) ^ 2 * ∑ k ∈ Finset.range N, c i k / (↑(Z n) ^ 2 - ↑(bt k) ^ 2)|
    · rw [Y, ← mul_assoc, ← mul_pow, ← Z_cast]; congr 2; /-> ⊢ ∑ k ∈ Finset.range N, c i k / ((↑(Z n) - ↑(bt k)) * ↑(Z n + bt k)) = … -/ exact sumc fun _ _ => by push_cast; /-> x✝ : x✝¹ < N  ⊢ c i x✝¹ / ((↑(Z n) - ↑(bt x✝¹)) * (↑(Z n) + ↑(bt x✝¹))) = c i x✝¹ / (↑(Z n) ^ 2 - ↑(bt x✝¹) ^ 2) -/ ring
    --> ⊢ ∑ j ∈ Finset.range (32 * blocks), |∑ k ∈ Finset.range N, c i k * ↑(bt k) ^ (2 * j)| / ↑(Z J) ^ (2 * j) + 2 * ∑ k ∈ Finset.range N, |c i k| * (↑(bt k) / ↑(Z J)) ^ (2 * (32 * blocks)) = tailY i
    · rw [tailY, ← sum_blocks]; congr 1
      --> ⊢ ∑ q ∈ Finset.range blocks, ∑ j ∈ Finset.range 32, |∑ k ∈ Finset.range N, c i k * ↑(bt k) ^ (2 * (32 * q + j))| / ↑(Z J) ^ (2 * (32 * q + j)) = ∑ q ∈ Finset.range blocks, block i q
      exact sumc fun q _ => sumc fun j _ => by congr 2; /-> q : ℕ;  x✝¹ : q < blocks;  j : ℕ;  x✝ : j < 32  ⊢ … = ∑ k ∈ Finset.range N, (fun k => c i k * ↑(bt k) ^ (64 * q)) k * ↑(bt k) ^ (2 * j) -/ exact sumc fun _ _ => by ring
  --> a : ‖Sadj (Sop (comb N (fun k => βr k) (c i))) - ((comb N (fun k => βr k) fun k => 4 * gg k * c i k) - comb J zz fun n => 4 * Y i n)‖ ≤ 8 * tailY i
  have b := norm_sub_le_of_le (norm_map_comb _ (fun k => 4 * gg k * c i k) S.Co_β) (norm_map_comb _ (fun n => 4 * Y i n) S.Co_z)
  --> b : ‖(Co M αr W) (∑ k ∈ Finset.range N, (4 * gg k * c i k) • E (βr k)) - (Co M αr W) (∑ k ∈ Finset.range J, (4 * Y i k) • E (zz k))‖ ≤ (∑ k ∈ Finset.range N, |4 * gg k * c i k|) * epsB + (∑ k ∈ Finset.range J, |4 * Y i k|) * epsB
  rw [← map_sub, ← comb, ← comb, Co_apply] at b
  --> b : ‖((comb N βr fun k => 4 * gg k * c i k) - comb J zz fun k => 4 * Y i k) - (Pr M αr W) ((comb N βr fun k => 4 * gg k * c i k) - comb J zz fun k => 4 * Y i k)‖ ≤ …
  have e : Pr M αr W (comb N βr (fun k => 4 * gg k * c i k) - comb J zz fun n => 4 * Y i n) = comb M αr (dd i) := by
    refine Eq.trans ?_ (sumc fun l hl => congrArg (· • E (αr l)) (S.dd_eq i hl).symm)
    --> ⊢ … = ∑ k ∈ Finset.range M, (W k * ↑U * (∑ k_1 ∈ Finset.range N, oB i k_1 / (↑(bt k_1) - ↑(al k)) - ∑ n ∈ Finset.range J, oZ i n / (↑(Z n) - ↑(al k)))) • E (αr k)
    simp only [comb, map_sub, map_sum, map_smul, mul_sub, sub_smul, Finset.sum_sub_distrib, Finset.mul_sum, Finset.sum_smul]
    --> ⊢ ∑ x ∈ Finset.range N, (4 * gg x * c i x) • (Pr M αr W) (E (βr x)) - ∑ x ∈ Finset.range J, (4 * Y i x) • (Pr M αr W) (E (zz x)) = ∑ x ∈ Finset.range M, ∑ i_1 ∈ Finset.range N, (W x * ↑U * (oB i i_1 / (↑(bt i_1) - ↑(al x)))) • E (αr x) - ∑ x ∈ Finset.range M, ∑ i_1 ∈ Finset.range J, (W x * ↑U * (oZ i i_1 / (↑(Z i_1) - ↑(al x)))) • E (αr x)
    congr 1 <;> rw [Finset.sum_comm] <;> refine sumc fun k hk => ?_
    --> k : ℕ;  hk : k < N
    --> ⊢ (4 * gg k * c i k) • (Pr M αr W) (E (βr k)) = ∑ x ∈ Finset.range M, (W x * ↑U * (oB i k / (↑(bt k) - ↑(al x)))) • E (αr x)
    · rw [βr, S.Pr_E (S.β0 hk) fun l hl => S.bt_ne hk hl, Finset.smul_sum]
      --> ⊢ ∑ x ∈ Finset.range M, (4 * gg k * c i k) • (W x * ↑U * (minus (bt k) / plus (bt k) / (↑(bt k) - ↑(al x)))) • E (αr x) = …
      exact sumc fun l _ => by rw [smul_smul, oB, blB]; congr 1; /-> l : ℕ;  x✝ : l < M  ⊢ 4 * gg k * c i k * (W l * ↑U * (minus (bt k) / plus (bt k) / (↑(bt k) - ↑(al l)))) = W l * ↑U * (4 * gg k * c i k * (minus (bt k) / plus (bt k)) / (↑(bt k) - ↑(al l))) -/ ring
    --> k : ℕ;  hk : k < J
    --> ⊢ (4 * Y i k) • (Pr M αr W) (E (zz k)) = ∑ x ∈ Finset.range M, (W x * ↑U * (oZ i k / (↑(Z k) - ↑(al x)))) • E (αr x)
    · rw [S.zz_eq, S.Pr_E (S.zz_eq k ▸ zz_pos k) fun l hl => S.Z_ne k hl, Finset.smul_sum]
      --> ⊢ ∑ x ∈ Finset.range M, (4 * Y i k) • (W x * ↑U * (minus (Z k) / plus (Z k) / (↑(Z k) - ↑(al x)))) • E (αr x) = …
      exact sumc fun l _ => by rw [smul_smul, oZ, blZ]; congr 1; /-> l : ℕ;  x✝ : l < M  ⊢ 4 * Y i k * (W l * ↑U * (minus (Z k) / plus (Z k) / (↑(Z k) - ↑(al l)))) = W l * ↑U * (4 * Y i k * (minus (Z k) / plus (Z k)) / (↑(Z k) - ↑(al l))) -/ ring
  rw [e] at b
  --> b : ‖… - comb M αr (dd i)‖ ≤ …
  exact (norm_sub_le_norm_sub_add_norm_sub _ _ _).trans ((add_le_add a b).trans_eq (by unfold errDual; /-> ⊢ 8 * tailY i + ((∑ k ∈ Finset.range N, |4 * gg k * c i k|) * epsB + (∑ k ∈ Finset.range J, |4 * Y i k|) * epsB) = 8 * tailY i + epsB * (∑ k ∈ Finset.range N, |4 * gg k * c i k| + ∑ n ∈ Finset.range J, |4 * Y i n|) -/ ring))

lemma exchange {j i : ℕ} (hj : j < nc) (hi : i < nc) : ∃ L, Kop (C j) (Sop (psi i)) = Sop L ∧
    ‖L - (comb N βr (fun k => kk j k * c i k) - comb J zz fun n => pz j n * Y i n)‖ ≤ c1 * (32 * epsK) := by
  obtain ⟨L, a, b⟩ := linear_ext (fun F L => Kop (C j) (Sop F) = Sop L) (by simp) (fun _ _ _ _ _ a b => by simp [a, b]) (c i)
    fun k hk => exch_op (S.ok j hj) (S.apxK hj) (S.βhalf hk) (S.zz_ne hk)
  --> L : ↥H;  a : (Kop (C j)) (Sop (comb N (fun k => βr k) (c i))) = Sop L
  --> b : ‖L - ∑ k ∈ Finset.range N, c i k • Km J (p j) (βr k)‖ ≤ (∑ k ∈ Finset.range N, |c i k|) * (32 * epsK)
  refine ⟨L, a, le_of_eq_of_le ?_ (b.trans (mul_le_mul_of_nonneg_right (c1_ge hi) (by linarith [eps_pos.1])))⟩
  --> ⊢ … = ‖L - ∑ k ∈ Finset.range N, c i k • Km J (p j) (βr k)‖
  congr 2
  --> ⊢ ((comb N βr fun k => kk j k * c i k) - comb J zz fun n => pz j n * Y i n) = ∑ k ∈ Finset.range N, c i k • Km J (p j) (βr k)
  have e : ∀ k, kk j k = ∑ n ∈ Finset.range J, pz j n / (zz n ^ 2 - βr k ^ 2) := fun k => by
    --> k : ℕ  ⊢ kk j k = ∑ n ∈ Finset.range J, pz j n / (zz n ^ 2 - βr k ^ 2)
    simp only [kk, Finset.mul_sum, S.scale]
    --> ⊢ ∑ x ∈ Finset.range (deg j), pz j x / (zz x ^ 2 - βr k ^ 2) = ∑ x ∈ Finset.range J, pz j x / (zz x ^ 2 - βr k ^ 2)
    exact sum_extend (S.degs j (by omega)).2 fun n l => by simp [pz, p_zero l]
  simp only [comb, Km, e, S.Y_eq, smul_sub, Finset.sum_sub_distrib, Finset.smul_sum, Finset.mul_sum, Finset.sum_mul, Finset.sum_smul, smul_smul]
  rw [Finset.sum_comm (s := Finset.range J)]
  congr 1 <;> exact sumc fun _ _ => sumc fun _ _ => by congr 1; unfold pz zz; ring

theorem channel {i : ℕ} (hi : i < nc) : ∃ G r, IsLog (Sop (psi i)) G ∧
    lam i • Sop (psi i) + G - Kop (C i) (Sop (psi (nx i))) - Kop (C (pv i)) (Sop (psi (pv i))) = r ∧
    |⟪Sop (psi i), r⟫ - form i| ≤ errForm i ∧ ‖r‖ ≤ 3 * resid i ∧ size i ≤ ‖Sop (psi i)‖ := by
  obtain ⟨k0, h0, -⟩ := eps_pos
  --> k0 : 0 < epsK;  h0 : 0 < epsH
  have hn : nx i < nc := Nat.mod_lt _ S.nc0
  have hp : pv i < nc := Nat.mod_lt _ S.nc0
  obtain ⟨L, l, b⟩ := linear_ext (fun F L => IsLog (Sop F) (Sop L)) (by simpa only [map_zero] using isLog_zero)
    (fun _ _ _ _ t a b => by simpa only [map_add, map_smul] using a.add b t) (c i) fun k hk => log_op S.apxH (S.βhalf hk)
  --> L : ↥H;  l : IsLog (Sop (comb N (fun k => βr k) (c i))) (Sop L)
  --> b : ‖L - ∑ k ∈ Finset.range N, c i k • Lm Jh h (βr k)‖ ≤ (∑ k ∈ Finset.range N, |c i k|) * (40 * epsH)
  replace b := b.trans (mul_le_mul_of_nonneg_right (c1_ge hi) (by positivity))
  --> b : ‖L - ∑ k ∈ Finset.range N, c i k • Lm Jh h (βr k)‖ ≤ c1 * (40 * epsH)
  obtain ⟨L1, l1, b1⟩ := S.exchange hi hn
  --> L1 : ↥H;  l1 : (Kop (C i)) (Sop (psi (nx i))) = Sop L1
  --> b1 : ‖L1 - ((comb N βr fun k => kk i k * c (nx i) k) - comb J zz fun n => pz i n * Y (nx i) n)‖ ≤ c1 * (32 * epsK)
  obtain ⟨L2, l2, b2⟩ := S.exchange hp hp
  --> L2 : ↥H;  l2 : (Kop (C (pv i))) (Sop (psi (pv i))) = Sop L2
  --> b2 : ‖L2 - ((comb N βr fun k => kk (pv i) k * c (pv i) k) - comb J zz fun n => pz (pv i) n * Y (pv i) n)‖ ≤ c1 * (32 * epsK)
  obtain ⟨ρ, hρ⟩ : ∃ ρ, ρ = lam i • psi i + L - L1 - L2 := ⟨_, rfl⟩
  have close : ‖ρ - rt i‖ ≤ errOp := by
    have c0 : 0 ≤ c1 := by unfold c1; /-> ⊢ 0 ≤ ∑ i ∈ Finset.range nc, ∑ k ∈ Finset.range N, |c i k| -/ positivity
    refine le_of_eq_of_le ?_ ((norm_sub_le_of_le (norm_sub_le_of_le b b1) b2).trans
      (by unfold errOp; /-> ⊢ c1 * (40 * epsH) + c1 * (32 * epsK) + c1 * (32 * epsK) ≤ 100 * (epsK + epsH) * c1 -/ linarith [mul_nonneg c0 k0.le, mul_nonneg c0 h0.le]))
    --> ⊢ ‖ρ - rt i‖ = ‖L - ∑ k ∈ Finset.range N, c i k • Lm Jh h (βr k) - (L1 - ((comb N βr fun k => kk i k * c (nx i) k) - comb J zz fun n => pz i n * Y (nx i) n)) - (L2 - ((comb N βr fun k => kk (pv i) k * c (pv i) k) - comb J zz fun n => pz (pv i) n * Y (pv i) n))‖
    congr 1
    --> ⊢ ρ - rt i = …
    simp only [hρ, rt, psi, comb, uu, ss, sub_smul, add_smul, Finset.sum_sub_distrib, Finset.sum_add_distrib, Finset.smul_sum, smul_smul]
    abel
  have nρ : ‖ρ‖ ≤ resid i :=
    le_of_eq_of_le (by rw [Co_apply]; congr 1; abel) (norm_add_le_of_le (norm_add_le_of_le (S.seen_le hi) (S.unseen_le hi)) close)
  have du : ∀ F, |⟪Sop (psi i), Sop F⟫ - ∑ l ∈ Finset.range M, dd i l * ⟪E (αr l), F⟫| ≤ errDual i * ‖F‖ := fun F => by
    --> F : ↥H  ⊢ |⟪Sop (psi i), Sop F⟫ - ∑ l ∈ Finset.range M, dd i l * ⟪E (αr l), F⟫| ≤ errDual i * ‖F‖
    refine le_of_eq_of_le ?_ ((abs_real_inner_le_norm _ F).trans (mul_le_mul_of_nonneg_right (S.dual i) (norm_nonneg _)))
    --> ⊢ … = |⟪Sadj (Sop (psi i)) - comb M αr (dd i), F⟫|
    rw [inner_sub_left, Sop_adj, comb, sum_inner]; /-> ⊢ |⟪Sadj (Sop (psi i)), F⟫ - …| = |⟪Sadj (Sop (psi i)), F⟫ - ∑ i_1 ∈ Finset.range M, ⟪dd i i_1 • E (αr i_1), F⟫| -/ simp only [real_inner_smul_left]
  have d0 := (norm_nonneg _).trans (S.dual i)
  --> d0 : 0 ≤ errDual i
  refine ⟨Sop L, Sop ρ, l, by simp only [hρ, l1, l2, map_sub, map_add, map_smul], ?_, by linarith [Sop_norm ρ], ?_⟩
  --> ⊢ |⟪Sop (psi i), Sop ρ⟫ - form i| ≤ errForm i
  · refine (abs_sub_le _ _ _).trans (add_le_add ((du ρ).trans (mul_le_mul_of_nonneg_left nρ d0)) ?_)
    --> ⊢ |∑ l ∈ Finset.range M, dd i l * ⟪E (αr l), ρ⟫ - form i| ≤ (∑ l ∈ Finset.range M, |dd i l|) * (errMom + errOp)
    rw [form, ← Finset.sum_sub_distrib, Finset.sum_mul]
    --> ⊢ |∑ x ∈ Finset.range M, (dd i x * ⟪E (αr x), ρ⟫ - dd i x * R i x)| ≤ ∑ i_1 ∈ Finset.range M, |dd i i_1| * (errMom + errOp)
    refine (Finset.abs_sum_le_sum_abs _ _).trans (Finset.sum_le_sum fun l hl => ?_)
    --> l : ℕ;  hl : l ∈ Finset.range M
    --> ⊢ |dd i l * ⟪E (αr l), ρ⟫ - dd i l * R i l| ≤ |dd i l| * (errMom + errOp)
    have hl := Finset.mem_range.1 hl
    --> hl : l < M
    rw [← mul_sub, abs_mul]; gcongr
    --> ⊢ |⟪E (αr l), ρ⟫ - R i l| ≤ errMom + errOp
    have := (abs_real_inner_le_norm _ _).trans (mul_le_mul (E_norm (S.test.half l hl)) close (norm_nonneg _) zero_le_one)
    --> this : |⟪E (αr l), ρ - rt i⟫| ≤ 1 * errOp
    rw [inner_sub_right] at this
    --> this : |⟪E (αr l), ρ⟫ - ⟪E (αr l), rt i⟫| ≤ 1 * errOp
    linarith [S.moment hi hl, abs_sub_le ⟪E (αr l), ρ⟫ ⟪E (αr l), rt i⟫ (R i l)]
  --> ⊢ size i ≤ ‖Sop (psi i)‖
  · have e1 : ‖E 1‖ ≤ 1 := E_norm (by norm_num)
    have a := (abs_le.1 ((du (E 1)).trans (mul_le_of_le_one_right d0 e1))).1
    --> a : -errDual i ≤ ⟪Sop (psi i), Sop (E 1)⟫ - ∑ l ∈ Finset.range M, dd i l * ⟪E (αr l), E 1⟫
    rw [sumc (g := fun l => dd i l / (al l / U + 1)) fun l hl => by rw [E_inner (S.test.pos hl) one_pos, mul_one_div, αr]] at a
    --> a : -errDual i ≤ ⟪Sop (psi i), Sop (E 1)⟫ - ∑ k ∈ Finset.range M, dd i k / (↑(al k) / ↑U + 1)
    have := (real_inner_le_norm (Sop (psi i)) (Sop (E 1))).trans
      (mul_le_mul_of_nonneg_left (show _ ≤ (3 : ℝ) by linarith [Sop_norm (E 1)]) (norm_nonneg _))
    --> this : ⟪Sop (psi i), Sop (E 1)⟫ ≤ ‖Sop (psi i)‖ * 3
    exact max_le (norm_nonneg _) (by linarith)

end Setup

theorem bounds (facts : Facts) (n3 : nc ∣ 3) (lo : 0 < Blo) (hi : 0 < Bhi)
    (par : ∀ i : Fin 3, CT i = C (i % nc) ∧ epsT i = bnd (i % nc)) : Claim (-Blo) ∧ ¬Claim (-Bhi) := by
  obtain ⟨-, g1, g2, g3, g4, g5, s1, s2, s3, s4, s5, s6, s7, s8, s9, f1, f2, f3, -⟩ := facts
  --> g1 : edge 0 = 0 ∧ ∀ k < cells, edge k < edge (k + 1)
  --> g2 : ∀ i < nc, ∀ k < cells, 0 ≤ hs i k ∧ 0 ≤ vs i k
  --> g3 : ∀ i < nc, ∀ k < cells, ∀ l < cells, vs i k * vs (nx i) l * (edge (k + 1) + edge (l + 1) + (1 - C i)) ≤ 1
  --> g4 : ∀ i < nc, ∀ k < cells, flow (C i) i (nx i) k + flow (C (pv i)) i (pv i) k ≤ (lam i - gap + log (1 + edge k)) * hs i k
  --> g5 : ∀ i < nc, gap ≤ lam i ∧ far (C i) (nx i) + far (C (pv i)) (pv i) ≤ log (1 + edge cells)
  --> s1 : ∀ j < nc + 1, 0 < sr j ∧ deg j ≤ J;  s2 : ∀ i < nc, defectK i ≤ (1 - C i) * epsK
  --> s3 : ∑ n ∈ Finset.range (J + 1), |(h n + if n = 0 then -1 else h (n - 1)) - mix nc n ampH 0| + |ampH| * smallMax nc ≤ epsH
  --> s4 : 0 < rho ∧ first < M - 1 ∧ U ≤ 2 * al 0 ∧ al first ≤ U ∧ Z J ≤ al (M - 1)
  --> s5 : N % 2 = 0 ∧ J % 2 = 0;  s6 : (∀ l < M, al l % 3 = 2) ∧ ∀ l < M - 1, al l < al (l + 1)
  --> s7 : ∀ k < N, bt k % 3 = 1 ∧ al first ≤ bt k ∧ bt k + V * Jh ≤ al (M - 1) ∧ 2 * bt k ≤ Z J
  --> s8 : off 0 = 0 ∧ off chains = N ∧ ∀ s < chains, off s < off (s + 1) ∧ ∀ j < off (s + 1) - off s - 1, bt (off s + j + 1) = bt (off s + j) + V
  --> s9 : ∀ l < M - 1, l < first ∨ widest l ≤ epsB * plusAt l
  --> f1 : 0 < log (Blo / Bhi) ∧ log (Blo / Bhi) ≤ gap
  --> f2 : 0 ≤ ∑ i ∈ Finset.range 3, (form (i % nc) - errForm (i % nc) - (3 * resid (i % nc)) ^ 2 / gap)
  --> f3 : ∑ i ∈ Finset.range 3, (form (i % nc) + errForm (i % nc) - log (Blo / Bhi) * size (i % nc) ^ 2) < 0
  have n0 : 0 < nc := Nat.pos_of_dvd_of_pos n3 (by norm_num)
  have S : Setup := ⟨n0, fun i l => by
    --> i : ℕ;  l : i < nc  ⊢ OK (C i)
    have := CT_ok ⟨i, l.trans_le (Nat.le_of_dvd (by norm_num) n3)⟩
    --> this : OK (CT ⟨i, ⋯⟩)
    rwa [(par _).1, Nat.mod_eq_of_lt l] at this, s1, s2, s3, s4, s5, s6, s7, s8, s9⟩
  have lt : ∀ i : Fin 3, i % nc < nc := fun i => Nat.mod_lt _ n0
  have add : ∀ i j : Fin 3, (i + j : Fin 3) % nc = (i % nc + j) % nc := fun i j => by
    --> i j : Fin 3  ⊢ ↑(i + j) % nc = (↑i % nc + ↑j) % nc
    rw [Fin.val_add, Nat.mod_mod_of_dvd _ n3, Nat.mod_add_mod]
  have e1 : ∀ i : Fin 3, (i + 1 : Fin 3) % nc = nx (i % nc) := fun i => add i 1
  have e2 : ∀ i : Fin 3, (i + 2 : Fin 3) % nc = pv (i % nc) := fun i => add i 2
  have el : ∀ i : Fin 3, lamT Blo i = lam (i % nc) := fun i => by rw [lamT, (par i).2, lam]
  have eC := fun i => (par i).1
  --> eC : ∀ (i : Fin 3), CT i = C (↑i % nc)
  have g : Gap (lamT Blo) CT gap := gap_of_cells ⟨g1.1, g1.2⟩ CT_ok (fun i => hs (i % nc)) (fun i => vs (i % nc))
    (fun i k hk => (g2 _ (lt i) k hk).1) (fun i k hk => (g2 _ (lt i) k hk).2)
    (fun i => by simp only [eC, e1]; exact g3 _ (lt i)) (fun i => by simp only [eC, el, e1, e2]; /-> i : Fin 3  ⊢ ∀ k < cells, flowS cells edge (C (↑i % nc)) (vs (↑i % nc)) (vs (nx (↑i % nc))) (hs (nx (↑i % nc))) k + flowS cells edge (C (pv (↑i % nc))) (vs (↑i % nc)) (vs (pv (↑i % nc))) (hs (pv (↑i % nc))) k ≤ (lam (↑i % nc) - gap + log (1 + edge k)) * hs (↑i % nc) k -/ exact g4 _ (lt i))
    (fun i => by simp only [eC, el, e1, e2]; /-> i : Fin 3  ⊢ gap ≤ lam (↑i % nc) ∧ farS cells edge (C (↑i % nc)) (hs (nx (↑i % nc))) + farS cells edge (C (pv (↑i % nc))) (hs (pv (↑i % nc))) ≤ log (1 + edge cells) -/ exact g5 _ (lt i))
  choose G r l e a b d using fun i => S.channel (lt i)
  --> G r : Fin 3 → ↥H;  l : ∀ (i : Fin 3), IsLog (Sop (psi (↑i % nc))) (G i)
  --> e : ∀ (i : Fin 3), lam (↑i % nc) • Sop (psi (↑i % nc)) + G i - (Kop (C (↑i % nc))) (Sop (psi (nx (↑i % nc)))) - (Kop (C (pv (↑i % nc)))) (Sop (psi (pv (↑i % nc)))) = r i
  --> a : ∀ (i : Fin 3), |⟪Sop (psi (↑i % nc)), r i⟫ - form (↑i % nc)| ≤ errForm (↑i % nc)
  --> b : ∀ (i : Fin 3), ‖r i‖ ≤ 3 * resid (↑i % nc)
  --> d : ∀ (i : Fin 3), size (↑i % nc) ≤ ‖Sop (psi (↑i % nc))‖
  have er : ∀ i, res (lamT Blo) CT (fun i => Sop (psi (i % nc))) G i = r i := fun i => by
    --> i : Fin 3  ⊢ res (lamT Blo) CT (fun i => Sop (psi (↑i % nc))) G i = r i
    simp only [res, eC, el, e1, e2, e]
  rw [Finset.sum_range] at f2 f3
  --> f2 : 0 ≤ ∑ i, (form (↑i % nc) - errForm (↑i % nc) - (3 * resid (↑i % nc)) ^ 2 / gap)
  --> f3 : ∑ i, (form (↑i % nc) + errForm (↑i % nc) - log (Blo / Bhi) * size (↑i % nc) ^ 2) < 0
  have δ0 := f1.1.trans_le f1.2
  --> δ0 : 0 < gap
  obtain ⟨u, v⟩ := temple CT_ok g f1.1 f1.2 l
    (f2.trans (Finset.sum_le_sum fun i _ => by
      --> i : Fin 3;  x✝ : i ∈ Finset.univ
      --> ⊢ form (↑i % nc) - errForm (↑i % nc) - (3 * resid (↑i % nc)) ^ 2 / gap ≤ ⟪Sop (psi (↑i % nc)), res (lamT Blo) CT (fun i => Sop (psi (↑i % nc))) G i⟫ - ‖res (lamT Blo) CT (fun i => Sop (psi (↑i % nc))) G i‖ ^ 2 / gap
      rw [er]; /-> ⊢ … ≤ ⟪Sop (psi (↑i % nc)), r i⟫ - ‖r i‖ ^ 2 / gap -/ exact sub_le_sub (by linarith [(abs_le.1 (a i)).1]) (by gcongr; /-> ⊢ ‖r i‖ ≤ 3 * resid (↑i % nc) -/ exact b i)))
    (lt_of_le_of_lt (Finset.sum_le_sum fun i _ => by
      --> i : Fin 3;  x✝ : i ∈ Finset.univ
      --> ⊢ ⟪Sop (psi (↑i % nc)), res (lamT Blo) CT (fun i => Sop (psi (↑i % nc))) G i⟫ - log (Blo / Bhi) * ‖Sop (psi (↑i % nc))‖ ^ 2 ≤ form (↑i % nc) + errForm (↑i % nc) - log (Blo / Bhi) * size (↑i % nc) ^ 2
      rw [er]; exact sub_le_sub (by linarith [(abs_le.1 (a i)).2])
        (mul_le_mul_of_nonneg_left (pow_le_pow_left₀ (le_max_left _ _) (d i) 2) f1.1.le)) f3)
  --> u : Nonneg (lamT Blo) CT;  v : ¬Nonneg (fun i => lamT Blo i - log (Blo / Bhi)) CT
  refine ⟨claim_of_nonneg lo u, fun w => v ?_⟩
  --> w : Claim (-Bhi)  ⊢ Nonneg (fun i => lamT Blo i - log (Blo / Bhi)) CT
  convert nonneg_of_claim hi w using 2 with i
  --> i : Fin 3  ⊢ lamT Blo i - log (Blo / Bhi) = lamT Bhi i
  rw [lamT, lamT, log_div lo.ne' hi.ne', log_div lo.ne' (epsT_pos i).ne', log_div hi.ne' (epsT_pos i).ne']; /-> ⊢ log Blo - log (epsT i) - (log Blo - log Bhi) = log Bhi - log (epsT i) -/ ring

theorem bounds' {lo hi : ℝ} (a : Blo = lo) (b : Bhi = hi) (l0 : 0 < lo) (h0 : 0 < hi) (facts : Facts) :
    Claim (-lo) ∧ ¬Claim (-hi) := by
  subst a b
  --> l0 : 0 < Blo;  h0 : 0 < Bhi  ⊢ Claim (-Blo) ∧ ¬Claim (-Bhi)
  refine bounds facts (by rw [facts.1] <;> decide) l0 h0 fun i => ?_
  --> i : Fin 3  ⊢ CT i = C (↑i % nc) ∧ epsT i = bnd (↑i % nc)
  rw [facts.1]
  --> ⊢ CT i = C (↑i % 1) ∧ epsT i = bnd (↑i % 1)
  fin_cases i <;> simp [CT, epsT, mass, C, cos2, bnd] <;> norm_num [thirdMass, pairBinding, m3, binding]

end STM
end

set_option exponentiation.threshold 20000 in
theorem main : Facts → Claim (-16.52268765777189075406605728278631572438987741596902403117099832343188712283213235445655636027217323147168615130699831270632465732975632689212339839040700337641040850832100588128846429458244707378539577450800100558255961620271597586946771938660669225512965456769699101730454026956313824415559625716924862277842830138734014848009986662377659167514358446530443984725974441210036784902120593804706893867236017145869740184146776259067974854954459447967951401583905600589696524444909107288093087609709031229074206867814358277967421644927666931420427597573006239237985783906866082790523164322531153015619003688882665523510349073585431225811998839318646733606318701057436549833528334382989939970305602044270078508341130706522049824998169188896472972182795325359062705669117337173054426476650175380099693107372900827502123671575204282901911711665639354596477667652111244007189459461556117418477103445213320888237694305872115678749063325733998047261548835231060918826259187803477047914826647979320353612788542853004512759031874564190149203147298903488040740292741252616458505504852338784416156437598832164949469104320533928671988112239207626095352280179775279965903951893015780691944562110667662104030152344912855236156784459301547138406621790263614522941201063042423860182757818558184865092238771867445233030116409953146303313869829116880299852002501315872651285381349369381926568902873925088962085082602677156181896947207791481795614851230862292167987808481860384228627369668619686609702480723215583705514209755406609675674121051411307794532773107007733225549344715361986146660469240950112461093088068798557144850639525923897299169800403523918437331722007110929969337209619265035879615248466209496247274981737952202437227387926062716251624941944773898844265221244079607409470099233680420357344025449269038199803040002773847429991548907261863159620137967363209410391820348347570369494647716144254915401557094561649280142952277476947682121074480422013198332385875869285342793382578453631983322483440037225440281806702760147809113969281633738016312361444109462945431439443344515065266344424616298577046370506553345561686147626280752983048327806769726662615899619316982835150784318504039607465319735713648143874612209634637701241443397742959168159033802537329310714041955638196225573606102224413911423845752259255311326958870823415054269542565624658669865926462663422348369363208855361517282177809288189026105134942113351047285083952803791257897169140842827279122357341598101481386105943415915087404190109142097789044689219895525823046960411572525819371882545799202698161256170135741922881298969801563102633822643305292304128254879373467121263750594665301098206884135425745115944600515666360971796287744818905193170964155145700949644641749211689673351194645327458318242712382620521028691023064040056152707274217497590511297508318059923702918341371923240263749717605404890086575084396447671204400757043082645843167474049809566926592987286394548760227247885625058067678814590109369835090954107385670466708364152530681137830540501072122869816679553335723788094726093334858407758892449203142823724640215119801408122466732697210565638833941639001277928101477232675523086304033057461110944568713852057288904234983658484026100099966934279208387550249922289910338178448319464847472022711109702478483371294960234455941765705796599050893962050885633923287645419602553910630901061364895612001446425345295517520307055527838860666617476910360243652227628456285462212839275582365212574531385261579839978429659362534419110302392419571384143028071021951906155662866895817296478557283045905693972890521752926793230378390225820999861242209499577857698678357898180807153516543450582932176995949559551360364139385104036324340115239703212273812095415845377998357844185831146134600194563635706342206005844181936365645648727989988754646039090767145868271738908856072346184696269835334049891752616741656512684406663390039054803626641558619894841863042418373625965187162127020302748493753337593430611488165963127170655081801241553267893903715750389580494805705500242946833153933118101163418472823220613066035688353877795032939371622427033306007721397804512892150399885293349754110764841823863131124013688639809222315757251943372573293802479470590842383794117527144571292589417152211359037756562207768145931032817845209869003167296836749584484603509339341827121265216012873342161846887181517973089086903890591918174491370308496497259390584299313792054386972299884030179952411740253600709378624012515975621367124418260694310611123013669584971538156490907247581245496154202975438057493895640632553901587955054746157178489491520018583944072643258645110146964483393103266012573825115103249726912572090354162895336765366887453833902337248037821698947154152232479762020530788803287480822206951530713033163276783711009186332003047691690196068197041100072548771352515271851477230392376781652587066467056014565984908682782346830657823762180091977) ∧ ¬Claim (-16.52268765777189075406605728278631572438987741596902403117099832343188712283213235445655636027217323147168615130699831270632465732975632689212339839040700337641040850832100588128846429458244707378539577450800100558255961620271597586946771938660669225512965456769699101730454026956313824415559625716924862277842830138734014848009986662377659167514358446530443984725974441210036784902120593804706893867236017145869740184146776259067974854954459447967951401583905600589696524444909107288093087609709031229074206867814358277967421644927666931420427597573006239237985783906866082790523164322531153015619003688882665523510349073585431225811998839318646733606318701057436549833528334382989939970305602044270078508341130706522049824998169188896472972182795325359062705669117337173054426476650175380099693107372900827502123671575204282901911711665639354596477667652111244007189459461556117418477103445213320888237694305872115678749063325733998047261548835231060918826259187803477047914826647979320353612788542853004512759031874564190149203147298903488040740292741252616458505504852338784416156437598832164949469104320533928671988112239207626095352280179775279965903951893015780691944562110667662104030152344912855236156784459301547138406621790263614522941201063042423860182757818558184865092238771867445233030116409953146303313869829116880299852002501315872651285381349369381926568902873925088962085082602677156181896947207791481795614851230862292167987808481860384228627369668619686609702480723215583705514209755406609675674121051411307794532773107007733225549344715361986146660469240950112461093088068798557144850639525923897299169800403523918437331722007110929969337209619265035879615248466209496247274981737952202437227387926062716251624941944773898844265221244079607409470099233680420357344025449269038199803040002773847429991548907261863159620137967363209410391820348347570369494647716144254915401557094561649280142952277476947682121074480422013198332385875869285342793382578453631983322483440037225440281806702760147809113969281633738016312361444109462945431439443344515065266344424616298577046370506553345561686147626280752983048327806769726662615899619316982835150784318504039607465319735713648143874612209634637701241443397742959168159033802537329310714041955638196225573606102224413911423845752259255311326958870823415054269542565624658669865926462663422348369363208855361517282177809288189026105134942113351047285083952803791257897169140842827279122357341598101481386105943415915087404190109142097789044689219895525823046960411572525819371882545799202698161256170135741922881298969801563102633822643305292304128254879373467121263750594665301098206884135425745115944600515666360971796287744818905193170964155145700949644641749211689673351194645327458318242712382620521028691023064040056152707274217497590511297508318059923702918341371923240263749717605404890086575084396447671204400757043082645843167474049809566926592987286394548760227247885625058067678814590109369835090954107385670466708364152530681137830540501072122869816679553335723788094726093334858407758892449203142823724640215119801408122466732697210565638833941639001277928101477232675523086304033057461110944568713852057288904234983658484026100099966934279208387550249922289910338178448319464847472022711109702478483371294960234455941765705796599050893962050885633923287645419602553910630901061364895612001446425345295517520307055527838860666617476910360243652227628456285462212839275582365212574531385261579839978429659362534419110302392419571384143028071021951906155662866895817296478557283045905693972890521752926793230378390225820999861242209499577857698678357898180807153516543450582932176995949559551360364139385104036324340115239703212273812095415845377998357844185831146134600194563635706342206005844181936365645648727989988754646039090767145868271738908856072346184696269835334049891752616741656512684406663390039054803626641558619894841863042418373625965187162127020302748493753337593430611488165963127170655081801241553267893903715750389580494805705500242946833153933118101163418472823220613066035688353877795032939371622427033306007721397804512892150399885293349754110764841823863131124013688639809222315757251943372573293802479470590842383794117527144571292589417152211359037756562207768145931032817845209869003167296836749584484603509339341827121265216012873342161846887181517973089086903890591918174491370308496497259390584299313792054386972299884030179952411740253600709378624012515975621367124418260694310611123013669584971538156490907247581245496154202975438057493895640632553901587955054746157178489491520018583944072643258645110146964483393103266012573825115103249726912572090354162895336765366887453833902337248037821698947154152232479762020530788803287480822206951530713033163276783711009186332003047691690196068197041100072548771352515271851477230392376781652587066467056014565984908682782346830657823762179712639) :=
  STM.bounds' (by rw [Numerics.Blo]) (by rw [Numerics.Bhi]) (by norm_num) (by norm_num)
```
